# The maximum energy of BeHeH²⁺ along a stretch: bounds proved in Lean

## Problem

I want rigorous lower and upper bounds on the maximum of E(t) over 2.8 ≤ t ≤ 4.8, in hartree, where E(t) is the ground-state energy of BeHeH²⁺ (5 electrons). Here t is one Be–H distance, in bohr. The Lean file below lists the nuclei in bohr: those in `moving` are moved by t along the z axis, and the others stay still. The Hamiltonian is the nonrelativistic Coulomb one, with point nuclei clamped at each geometry, and the energy includes their repulsion.

## Result

The exact value is between -17.184908 and -17.12935099. The bounds differ by 0.32% of the size of the lower one.

## The claim in Lean 4

```lean
import Mathlib

open MeasureTheory

abbrev Space := EuclideanSpace ℝ (Fin 3)

/-- `N` quantum particles: their masses, their potential energy, and a condition on their wave function. -/
structure Particles (N : ℕ) where
  mass : Fin N → ℝ
  potential : (Fin N → Space) → ℝ
  Allowed : ((Fin N → Space) → ℝ) → Prop

def Particles.IsState {N : ℕ} (S : Particles N) (ψ : (Fin N → Space) → ℝ) : Prop :=
  ContDiff ℝ (⊤ : ℕ∞) ψ ∧ HasCompactSupport ψ ∧ S.Allowed ψ ∧ ∫ x, ψ x ^ 2 = 1

noncomputable def kinetic {N : ℕ} (mass : Fin N → ℝ) (ψ : (Fin N → Space) → ℝ)
    (x : Fin N → Space) : ℝ :=
  ∑ i, ∑ k, fderiv ℝ ψ x (Pi.single i (EuclideanSpace.single k 1)) ^ 2 / (2 * mass i)

noncomputable def Particles.energy {N : ℕ} (S : Particles N) (ψ : (Fin N → Space) → ℝ) : ℝ :=
  ∫ x, (kinetic S.mass ψ x + S.potential x * ψ x ^ 2)

noncomputable def Particles.groundEnergy {N : ℕ} (S : Particles N) : ℝ :=
  sInf (S.energy '' {ψ | S.IsState ψ})

/-- The Pauli principle for electrons, of which the first `up` have spin up and the rest spin down. -/
def Pauli {N : ℕ} (up : ℕ) (ψ : (Fin N → Space) → ℝ) : Prop :=
  ∀ i j : Fin N, i ≠ j → (i.val < up ↔ j.val < up) → ∀ x, ψ (x ∘ Equiv.swap i j) = -ψ x

/-- The Coulomb energy of electrons at `x`, among nuclei given as (charge, position). -/
noncomputable def coulomb {N : ℕ} (nuclei : List (ℝ × Space)) (x : Fin N → Space) : ℝ :=
  ∑ i, ((∑ j ∈ Finset.Iio i, 1 / ‖x i - x j‖) - (nuclei.map fun n => n.1 / ‖x i - n.2‖).sum)

/-- The Coulomb repulsion of the nuclei, with each pair counted once. -/
noncomputable def nuclearRepulsion : List (ℝ × Space) → ℝ
  | [] => 0
  | n :: rest => (rest.map fun m => n.1 * m.1 / ‖n.2 - m.2‖).sum + nuclearRepulsion rest

/-- `N` electrons, `up` of them with spin up, among fixed nuclei. -/
noncomputable def molecule (N up : ℕ) (nuclei : List (ℝ × Space)) : Particles N where
  mass _ := 1
  potential x := coulomb nuclei x + nuclearRepulsion nuclei
  Allowed := Pauli up

/-- The same particles, with a further condition on their wave function. -/
def Particles.restrict {N : ℕ} (S : Particles N) (P : ((Fin N → Space) → ℝ) → Prop) : Particles N :=
  { S with Allowed := fun ψ => S.Allowed ψ ∧ P ψ }

/-- The same particles, with `V` added to their potential energy. -/
def Particles.perturb {N : ℕ} (S : Particles N) (V : (Fin N → Space) → ℝ) : Particles N :=
  { S with potential := fun x => S.potential x + V x }

/-- The energy levels, by the min-max principle. They are counted from 0, with multiplicity. -/
noncomputable def Particles.level {N : ℕ} (S : Particles N) (k : ℕ) : ℝ :=
  sInf {E | ∃ ψ : Fin (k + 1) → (Fin N → Space) → ℝ, ∀ c : Fin (k + 1) → ℝ, ∑ a, c a ^ 2 = 1 →
    S.IsState (∑ a, c a • ψ a) ∧ S.energy (∑ a, c a • ψ a) ≤ E}

noncomputable def mean {N : ℕ} (f ψ : (Fin N → Space) → ℝ) : ℝ :=
  ∫ x, f x * ψ x ^ 2

/-- The value of `A` in the ground state, or its least value if there are several: the lower limit of
`A ψ` as the energy of `ψ` tends to the lowest. -/
noncomputable def Particles.groundValue {N : ℕ} (S : Particles N) (A : ((Fin N → Space) → ℝ) → ℝ) : ℝ :=
  sSup {a | ∃ ε > 0, ∀ ψ, S.IsState ψ → S.energy ψ ≤ S.groundEnergy + ε → a ≤ A ψ}

/-- The nuclei, moved by `t` along the z axis. -/
noncomputable def shifted (t : ℝ) (nuclei : List (ℝ × Space)) : List (ℝ × Space) :=
  nuclei.map fun n => (n.1, n.2 + !₂[0, 0, t])

noncomputable def still : List (ℝ × Space) :=
  [(4, !₂[0, 0, 0]), (2, !₂[0.467, 0, -2.743])]

noncomputable def moving : List (ℝ × Space) :=
  [(1, !₂[0, 0, 0])]

noncomputable def curve (t : ℝ) : ℝ :=
  (molecule 5 3 (still ++ shifted t moving)).groundEnergy

noncomputable def quantity : ℝ :=
  sSup (curve '' Set.Icc 2.8 4.8)

def Claim (bound : ℝ) : Prop :=
  bound ≤ quantity
```

## Numerical facts

These assertions were checked in ball arithmetic. The proof assumes them, as the proposition `Facts` about exact real numbers, with their definitions in the namespace `Numerics`. A body of `...` stands for an array in the certificate.

```python
bits = 100
# ---------- data and its unpacking (the proof treats these as arbitrary) ----------
def dim(i: Nat) -> Nat: ...
def par(i: Nat) -> Real: ...
def lx(i: Nat) -> Real: ...
def ce(i: Nat, k: Nat) -> Real: ...
def pa(x: Nat) -> Nat: ...
def pb(x: Nat) -> Nat: ...
def sm(a: Nat) -> Nat: ...
def half(a: Nat) -> Nat: ...
def flip(a: Nat) -> Nat: ...
def wpar(j: Nat) -> Nat: ...
def dC(p: Nat, a: Nat) -> Real: ...
def dO(z: Nat, j: Nat, a: Nat) -> Real: ...
def dX(A: Nat, j: Nat, a: Nat) -> Real: ...
def dL(A: Nat, i: Nat, j: Nat) -> Real: ...
def dT(j: Nat, y: Nat) -> Real: ...
def dG(x: Nat) -> Real: ...
def gsc(z: Nat, x: Nat) -> Real: ...
def gbl(z: Nat, x: Nat) -> Nat: ...
def gix(z: Nat, x: Nat) -> Nat: ...
def gof(z: Nat, x: Nat) -> Nat: ...
def gdi(z: Nat, x: Nat) -> Real: ...
def dQ(m: Nat, p: Nat, q: Nat) -> Real: ...
def dY(z: Nat, x: Nat) -> Real: ...
def CU(p: Nat, a: Nat) -> Real: ...
def dK(s: Nat) -> Nat: ...
def dc(s: Nat, k: Nat) -> Real: ...
def dorb(s: Nat, k: Nat, i: Nat) -> Nat: ...
def pm(m: Nat, i: Nat) -> Nat: ...
def tg(k: Nat) -> Real: ...
def st(k: Nat) -> Nat: ...
M = dim(0) + 4
NP = dim(1)
NB = dim(2)
NU = dim(3)
nu = dim(4) + 1
ns = dim(5)
nt = dim(6)
nq = dim(7)
NW = M + 165
NF = 4 * M + 10
LOWER = -17.184908
UPPER = -17.129351
def tri(a: Nat, b: Nat) -> Nat: return max(a, b) * (max(a, b) + 1) // 2 + min(a, b)
def de(a: Nat, b: Nat) -> Real: return real(1) if a == b else 0
def pcount(n: Nat) -> Nat: return n * (n + 1) // 2
@table(NB + NP)
def al(i: Nat) -> Real: return exp(lx(i))
@table(NB)
def nrm(i: Nat) -> Real: return sqrt(sqrt((2 * al(i) / pi) ** 3))
def mir(j: Nat, a: Nat) -> Real: return -nrm(a) if wpar(j) * flip(a) == 1 else nrm(a)
@table(M, NP)
def C(p: Nat, a: Nat) -> Real: return dC(p, a) * nrm(a)
@table(7, NW, NB)
def O(z: Nat, j: Nat, a: Nat) -> Real: return (dO(z, j, half(a)) - (sum(dT(j, y) * dO(z, M + y, half(a)) for y in range(165)) if j < M else 0)) * mir(j, a)
@table(3, 55, NB)
def XX(A: Nat, j: Nat, a: Nat) -> Real: return dX(A, j, half(a)) * mir(M + 55 * A + j, a)
def XR(z: Nat, x: Nat, y: Nat) -> Real:
    return gdi(z, x) if x == y else (dG(gof(z, x) + tri(gix(z, x), gix(z, y))) * gsc(z, x) * gsc(z, y) if gbl(z, x) == gbl(z, y) else 0)
@table(2, NF, NF)
def Y(z: Nat, x: Nat, y: Nat) -> Real: return dY(z, tri(x, y))
# ---------- Gaussian integrals ----------
hsp = sqrt(pi) / 2
cpi = pi
def B0(x: Real) -> Real:
    s = sqrt(x)
    return boys(0, x) if x < 0.00000123 else hsp * erf(s) / s
def vo(a: Real) -> Real: return cpi / a * sqrt(cpi / a)
def kn(k: Nat, a: Real, d: Real) -> Real:
    x = a * d
    return 2 * a / cpi * B0(x) * sqrt(cpi / a) if k == 0 else (exp(-x) + (1 + 2 * x) * B0(x)) * sqrt(cpi / a) / cpi
def sq3(x: Real, y: Real, z: Real) -> Real: return x * x + y * y + z * z
def d2(a: Nat, b: Nat) -> Real: return sq3(ce(b, 0) - ce(a, 0), ce(b, 1) - ce(a, 1), ce(b, 2) - ce(a, 2))
def mu(a: Nat, b: Nat) -> Real: return al(a) * al(b) / (al(a) + al(b))
def mS(a: Nat, b: Nat) -> Real: return exp(-mu(a, b) * d2(a, b)) * vo(al(a) + al(b))
def mD(a: Nat, b: Nat) -> Real: return mS(a, b) * mu(a, b) * (6 - 4 * mu(a, b) * d2(a, b))
def mG(a: Nat, b: Nat) -> Real: return vo(al(a)) * vo(al(b)) * kn(0, mu(a, b), d2(a, b)) / (4 * pi)
def mc(a: Nat, b: Nat, k: Nat) -> Real: return (al(a) * ce(a, k) + al(b) * ce(b, k)) / (al(a) + al(b))
def nx(A: Nat) -> Real: return 0.467 if A == 1 else 0
def nz(A: Nat) -> Real: return 0 if A == 0 else (-2.743 if A == 1 else 4.8)
def mK(k: Nat, A: Nat, a: Nat, b: Nat) -> Real:
    return mS(a, b) * kn(k, al(a) + al(b), sq3(nx(A) - mc(a, b, 0), 0 - mc(a, b, 1), nz(A) - mc(a, b, 2)))
def rep(t: Real) -> Real: return 8 / sqrt(0.467 ** 2 + 2.743 ** 2) + 4 / t + 2 / sqrt(0.467 ** 2 + (2.743 + t) ** 2)
assert NU <= NP and NP <= NB and nu <= NP
assert all(pa(tri(a, b)) == max(a, b) and pb(tri(a, b)) == min(a, b) for a in range(NP) for b in range(NP))
def pr(k: Nat, a: Nat) -> Nat: return NB + a if k == 0 else a
@table(2, pcount(NP))
def pe(k: Nat, x: Nat) -> Real: return al(pr(k, pa(x))) + al(pr(k, pb(x)))
@table(2, pcount(NP))
def po(k: Nat, x: Nat) -> Real: return mS(pr(k, pa(x)), pr(k, pb(x)))
@table(2, pcount(NP), 3)
def pc(k: Nat, x: Nat, j: Nat) -> Real: return mc(pr(k, pa(x)), pr(k, pb(x)), j)
def er(k: Nat, x: Nat, y: Nat) -> Real:
    return po(k, x) * po(k, y) * kn(k, pe(k, x) * pe(k, y) / (pe(k, x) + pe(k, y)), sq3(pc(k, y, 0) - pc(k, x, 0), pc(k, y, 1) - pc(k, x, 1), pc(k, y, 2) - pc(k, x, 2)))
# the mirror image of a pair
@table(pcount(NP))
def sx(x: Nat) -> Nat: return tri(sm(pa(x)), sm(pb(x)))
def ec(k: Nat, x: Nat, y: Nat) -> Real: return er(k, x, y) if k == 0 or max(x, y) <= max(sx(x), sx(y)) else 0
# a triangle folded into a rectangle
def fo(k: Nat, n: Nat, x: Nat, y: Nat) -> Real: return ec(k, x, y) if y <= x else ec(k, n - 1 - x, n - y)
def fx(n: Nat, x: Nat, y: Nat) -> Nat: return max(x, y) if (n - 1 - max(x, y) >= max(x, y)) else n - 1 - max(x, y)
def fy(n: Nat, x: Nat, y: Nat) -> Nat: return min(x, y) if (n - 1 - max(x, y) >= max(x, y)) else n - min(x, y)
# ---------- upper bound ----------
assert all(pm(m, i) == (((m // 4 + i) % 3 if (m // 2) % 2 == 0 else (m // 4 + 3 - i) % 3) if i < 3 else 3 + (i + m + 1) % 2) for m in range(12) for i in range(5))
assert all(dorb(s, k, i) < nu for s in range(ns) for k in range(dK(s)) for i in range(5))
def sg(m: Nat) -> Real: return 1 if (m // 2 + m) % 2 == 0 else -1
@table(2, NU, NU)
def uA(z: Nat, a: Nat, b: Nat) -> Real:
    return mS(NB + a, NB + b) if z == 0 else mD(NB + a, NB + b) / 2 - 4 * mK(0, 0, NB + a, NB + b) - 2 * mK(0, 1, NB + a, NB + b)
@table(nu, nu)
def uS(p: Nat, q: Nat) -> Real: return sum(CU(p, a) * sum(CU(q, b) * uA(0, a, b) for b in range(NU)) for a in range(NU))
def cof(s: Nat, k: Nat, l: Nat, m: Nat, i: Nat, j: Nat) -> Real:
    return prod(1 if r == i or r == j else uS(dorb(s, k, r), dorb(s, l, pm(m, r))) for r in range(5))
def has(s: Nat, l: Nat, q: Nat) -> Nat: return sum(1 if dorb(s, l, i) == q else 0 for i in range(5))
@table(ns, dim(8), nu)
def hs(s: Nat, l: Nat, q: Nat) -> Nat: return has(s, l, q)
def r1(s: Nat, k: Nat, i: Nat, q: Nat) -> Real:
    return sum(0 if hs(s, l, q) == 0 else sum(dc(s, l) * sg(m) * cof(s, k, l, m, i, i) if dorb(s, l, pm(m, i)) == q else 0 for m in range(12)) for l in range(dK(s)))
@table(ns, nu, nu)
def rho(s: Nat, q: Nat, p: Nat) -> Real:
    return sum(dc(s, k) * r1(s, k, i, q) if dorb(s, k, i) == p else 0 for k in range(dK(s)) for i in range(5))
@table(ns, NU, nu)
def rh(s: Nat, b: Nat, p: Nat) -> Real: return sum(CU(q, b) * rho(s, q, p) for q in range(nu))
@table(ns, NU, NU)
def ra(s: Nat, a: Nat, b: Nat) -> Real: return sum(CU(p, a) * rh(s, b, p) for p in range(nu))
@table(ns, 2)
def e1(s: Nat, z: Nat) -> Real: return sum(ra(s, a, b) * uA(z, a, b) for a in range(NU) for b in range(NU))
def e2(s: Nat) -> Real: ...
PU = pcount(NU)
def two() -> Nat:
    @table((PU + 1) // 2, PU + 1)
    def t0(x: Nat, y: Nat) -> Real: return fo(0, PU, x, y)
    @table(PU, NU, nu)
    def t1(y: Nat, b: Nat, p: Nat) -> Real: return sum(CU(p, a) * t0(fx(PU, tri(a, b), y), fy(PU, tri(a, b), y)) for a in range(NU))
    @table(PU, pcount(nu))
    def t2(y: Nat, x: Nat) -> Real: return sum(CU(pb(x), b) * t1(y, b, pa(x)) for b in range(NU))
    @table(pcount(nu), NU, nu)
    def t3(x: Nat, d: Nat, r: Nat) -> Real: return sum(CU(r, c) * t2(tri(c, d), x) for c in range(NU))
    @table(pcount(nu), pcount(nu))
    def t4(x: Nat, y: Nat) -> Real: return sum(CU(pb(y), d) * t3(x, d, pa(y)) for d in range(NU))
    def ee(s: Nat, k: Nat) -> Real:
        return dc(s, k) * sum(dc(s, l) * sum(sg(m) * sum(t4(tri(dorb(s, k, i), dorb(s, l, pm(m, i))), tri(dorb(s, k, j), dorb(s, l, pm(m, j)))) * cof(s, k, l, m, i, j) for i in range(5) for j in range(i)) for m in range(12)) for l in range(dK(s)))
    @table(ns, dim(8))
    def et(s: Nat, k: Nat) -> Real: return ee(s, k) if k < dK(s) else 0
    return 1 if all(sum(et(s, k) for k in range(dK(s))) <= e2(s) for s in range(ns)) else 0
assert two() == 1
@table(NU, NU, 3)
def uc(a: Nat, b: Nat, k: Nat) -> Real: return mc(NB + a, NB + b, k)
def att(s: Nat, lo: Real, hi: Real, a: Nat, b: Nat) -> Real:
    z = uc(a, b, 2)
    return ra(s, a, b) * uA(0, a, b) * kn(0, al(NB + a) + al(NB + b), sq3(uc(a, b, 0), uc(a, b, 1), max(max(lo - z, z - hi), 0) if ra(s, a, b) < 0 else max(hi - z, z - lo)))
assert tg(0) <= 2.8 and 4.8 <= tg(nt + 1)
def cell(s: Nat, lo: Real, hi: Real) -> Real:
    return e1(s, 1) + e2(s) - sum(att(s, lo, hi, a, b) for a in range(NU) for b in range(NU)) + (rep(lo) - UPPER) * e1(s, 0) / 5
assert all(st(k) < ns and 0 < tg(k) and 0 < e1(st(k), 0) and cell(st(k), tg(k), tg(k + 1)) <= 0 for k in range(nt + 1))
# ---------- lower bound: sums of squares ----------
def X(z: Nat, x: Nat, y: Nat) -> Real: return XR(z, max(x, y), min(x, y))
assert psd(17 * M, lambda x, y: X(0, x, y))
assert psd(9 * M, lambda x, y: X(1, x, y))
assert psd(8 * M, lambda x, y: X(2, x, y))
assert psd(1 * M, lambda x, y: X(3, x, y))
assert psd(4, lambda x, y: X(4, x, y))
assert psd(4, lambda x, y: X(5, x, y))
def xs(z: Nat, v: Nat, b: Nat, w: Nat, c: Nat) -> Real: return X(z, v * M + b, w * M + c)
def tt(i: Nat, j: Nat, b: Nat, k: Nat, l: Nat, c: Nat) -> Real: return xs(0, 1 + 4 * i + j, b, 1 + 4 * k + l, c)
def ga(v: Nat, b: Nat, w: Nat, c: Nat) -> Real: return xs(1, v, b, w, c) + 3 * xs(2, v, b, w, c)
def gb(v: Nat, b: Nat, w: Nat, c: Nat) -> Real: return -2 * xs(2, v, b, w, c)
def gc(v: Nat, b: Nat, w: Nat, c: Nat) -> Real: return xs(1, v, b, w, c) - xs(2, v, b, w, c)
def tq(m: Nat, p: Nat, q: Nat) -> Real: return dQ(m, max(p, q), min(p, q)) if max(p, q) < 4 or 4 <= min(p, q) else 0
@table(nq)
def tn(m: Nat) -> Real: return sum(0 if p < 4 else tq(m, p, q) ** 2 for p in range(M) for q in range(M))
def Q0(b: Nat, c: Nat) -> Real: return sum(2 * tq(m, b, c) ** 2 for m in range(nq))
def Q1(b: Nat, c: Nat) -> Real:
    return sum((de(b, c) * (0 if b < 4 else 4 * tn(m)) - 2 * sum(tq(m, p, b) * tq(m, p, c) for p in range(M))) for m in range(nq))
def Q2(i: Nat, k: Nat, b: Nat, c: Nat) -> Real: return sum(tq(m, i, k) * (real(1) if b < 4 else 2) * tq(m, b, c) for m in range(nq))
def c0(b: Nat, c: Nat) -> Real:
    return Q0(b, c) + xs(1, 8, b, 8, c) + 2 * de(b, c) * xs(3, 0, b, 0, c) + de(b, 0) * de(c, 0) * 10 * sum(X(5, i, i) for i in range(4))
def c1(i: Nat, b: Nat, c: Nat) -> Real:
    return 2 * (xs(1, 8, b, i, c) + xs(1, 8, b, 4 + i, c) + sum(de(b, k) * ga(4 + i, b, k, c) for k in range(4)))
def c2(i: Nat, k: Nat, b: Nat, c: Nat) -> Real: return de(b, c) * ga(4 + i, b, 4 + k, c) + de(b, 0) * de(c, 0) * 4 * (X(4, i, k) - X(5, i, k))
def c3(b: Nat, c: Nat) -> Real:
    return Q1(b, c) + xs(0, 0, b, 0, c) - xs(3, 0, b, 0, c) + sum(ga(i, b, i, c) - 2 * de(b, c) * X(5, i, i) + sum(2 * tt(i, j, b, i, j, c) - tt(i, j, b, j, i, c) for j in range(4)) for i in range(4))
def c5(i: Nat, k: Nat, b: Nat, c: Nat) -> Real:
    return gb(k, b, i, c) + gb(4 + k, b, 4 + i, c) - de(b, c) * (X(4, i, k) - X(5, i, k)) - sum(tt(k, m, b, i, m, c) for m in range(4))
@table(4, 4, M, M)
def K0(i: Nat, k: Nat, b: Nat, c: Nat) -> Real:
    return c5(i, k, b, c) + ((sum(de(p, q) * tt(i, b, p, k, c, q) for p in range(M) for q in range(M)) if c < 4 else 0) if b < 4 else 0)
@table(4, 4, M, M)
def K1(i: Nat, k: Nat, b: Nat, c: Nat) -> Real:
    return gc(k, b, i, c) + gc(4 + k, b, 4 + i, c) + sum(2 * tt(m, k, b, m, i, c) - tt(k, m, b, m, i, c) - tt(m, k, b, i, m, c) for m in range(4))
def K2(i: Nat, k: Nat, b: Nat, c: Nat) -> Real:
    return Q2(i, k, b, c) + 2 * (xs(0, 0, b, 1 + 4 * i + k, c) + gb(4 + k, b, i, c) + gc(4 + i, b, k, c))
@table(M, M)
def K3(b: Nat, c: Nat) -> Real:
    return c3(b, c) + (sum(c1(b, p, c) for p in range(M)) + (sum(c2(b, c, p, q) for p in range(M) for q in range(M)) if c < 4 else 0) if b < 4 else 0)
eps = par(0)
assert LOWER <= show(5 * eps - sum(c0(b, c) for b in range(M) for c in range(M)) + rep(4.8))
# ---------- lower bound: one electron ----------
kap = par(1)
def eta(A: Nat) -> Real: return par(2 + A)
def cc(A: Nat) -> Real: return (4 if A == 0 else (real(2) if A == 1 else 1)) + eta(A)
eD = 1 / 2 - (cc(0) + cc(1) + cc(2)) / (12 * kap)
eS = -eps - (cc(0) + cc(1) + cc(2)) * kap / 12
assert 0 < kap and 0 < eD and 0 < eS and all(0 < eta(A) for A in range(3))
@table(6, 3, NB, NB)
def OM(z: Nat, A: Nat, a: Nat, b: Nat) -> Real:
    return mK(z, A, a, b) if z < 2 else (1 / (12 * kap) * mD(a, b) + kap / 12 * mS(a, b) - mK(0, A, a, b) if z == 2 else ((mS(a, b) if z == 3 else (mD(a, b) if z == 4 else mG(a, b))) if A == 0 else 0))
@table(M, NP)
def SC(q: Nat, a: Nat) -> Real: return sum(C(q, b) * OM(3, 0, a, b) for b in range(NP))
assert psd(M, lambda p, q: de(p, q) - sum(C(p, a) * SC(q, a) for a in range(NP)))
@table(3, 55, NB)
def QX(A: Nat, j: Nat, a: Nat) -> Real: return sum(XX(A, j, b) * OM(2, A, a, b) for b in range(NB))
assert all(psd(55, lambda i, j: -sum(XX(A, i, a) * QX(A, j, a) for a in range(NB)) - de(i, j)) for A in range(3))
@table(3, NW, NB)
def ch(A: Nat, j: Nat, a: Nat) -> Real: return (O(A, j, a) - sum(dL(A, i, j) * XX(A, i, a) for i in range(55))) / cc(A)
@table(NW, NB)
def ob(j: Nat, a: Nat) -> Real: return -(1 / (12 * kap)) * (O(0, j, a) + O(1, j, a) + O(2, j, a))
@table(NW, NB)
def od(j: Nat, a: Nat) -> Real:
    return kap * kap * ob(j, a) - (O(3, j, a) + O(4, j, a) + O(5, j, a) + O(6, j, a)) - (sum(dL(3, p, j) * C(p, a) for p in range(M)) if a < NP else 0)
@table(12, NW, NB)
def OV(z: Nat, j: Nat, a: Nat) -> Real: return O(z, j, a) if z < 7 else (ch(z - 7, j, a) if z < 10 else (ob(j, a) if z == 10 else od(j, a)))
def ap(z: Nat, A: Nat, v: Nat, j: Nat, a: Nat) -> Real: return sum(OV(v, j, b) * OM(z, A, a, b) for b in range(NB))
@table(16, NW, NB)
def AP(r: Nat, j: Nat, a: Nat) -> Real:
    return ap(0, r, r, j, a) if r < 3 else (ap(3, 0, r, j, a) if r < 7 else (ap(2, r - 7, r, j, a) if r < 10 else (ap(4, 0, 10, j, a) if r == 10 else (ap(3, 0, 11, j, a) if r == 11 else (ap(1, r - 12, r - 9, j, a) if r < 15 else ap(5, 0, 6, j, a))))))
def qf(v: Nat, r: Nat, i: Nat, j: Nat) -> Real: return sum(OV(v, i, a) * AP(r, j, a) for a in range(NB))
@table(3, 55, NW)
def res(A: Nat, m: Nat, j: Nat) -> Real: return de(j, M + 55 * A + m) - sum(ch(A, j, a) * QX(A, m, a) for a in range(NB))
def coA(A: Nat, i: Nat, j: Nat) -> Real:
    return cc(A) * (qf(7 + A, 7 + A, i, j) + sum(res(A, m, i) * res(A, m, j) for m in range(55))) + 1 / eta(A) * (qf(A, A, i, j) + 2 * qf(A, 3 + A, i, j) + qf(3 + A, 12 + A, i, j)) + 2 * sum(dL(A, m, i) * de(j, M + 55 * A + m) for m in range(55))
def cost(i: Nat, j: Nat) -> Real:
    return coA(0, i, j) + coA(1, i, j) + coA(2, i, j) + 1 / eD * (qf(10, 10, i, j) + 2 * qf(10, 6, i, j) + qf(6, 15, i, j)) + 1 / eS * qf(11, 11, i, j) + 2 * sum(dL(3, p, i) * de(j, p) for p in range(M))
assert psd(NW, lambda i, j: -1 * (cost(i, j) + ((K3(i, j) if j < M else 0) if i < M else 0)))
# ---------- lower bound: two electrons ----------
def di(m: Nat) -> Nat: return 0 if m < 1 else (1 if m < 3 else (2 if m < 6 else 3))
def dj(m: Nat) -> Nat: return m - di(m) * (di(m) + 1) // 2
@table(10, M, M)
def F(m: Nat, p: Nat, q: Nat) -> Real: return K2(di(m), dj(m), p, q) + (0 if di(m) == dj(m) else K2(dj(m), di(m), q, p))
@table(10, NP, M)
def F1(m: Nat, d: Nat, p: Nat) -> Real: return sum(C(q, d) * F(m, p, q) for q in range(M))
@table(10, NP, NP)
def F2(m: Nat, b: Nat, d: Nat) -> Real: return sum(C(p, b) * F1(m, d, p) for p in range(M))
def sn(z: Nat) -> Real: return 1 if z == 0 else -1
assert all(sm(a) < NP and sm(sm(a)) == a and lx(sm(a)) == lx(a) and ce(sm(a), 0) == ce(a, 0) and ce(sm(a), 1) == -ce(a, 1) and ce(sm(a), 2) == ce(a, 2) for a in range(NP))
assert all(dC(p, sm(a)) == sn(wpar(p)) * dC(p, a) for p in range(M) for a in range(NP))
assert all(wpar(i) == 0 for i in range(4))
assert all(wpar(p) == wpar(q) or F(m, p, q) == 0 for m in range(10) for p in range(M) for q in range(M))
PL = pcount(NP)
@table((PL + 1) // 2, PL + 1)
def RT(x: Nat, y: Nat) -> Real: return fo(1, PL, x, y)
def RG(w: Real, x: Nat, y: Nat) -> Real:
    return w * RT(fx(PL, x, y), fy(PL, x, y)) if max(x, y) <= max(sx(x), sx(y)) else w * RT(fx(PL, sx(x), sx(y)), fy(PL, sx(x), sx(y)))
@table(PL, NP, 4)
def J0(y: Nat, b: Nat, i: Nat) -> Real: return sum(RG(C(i, a), tri(a, b), y) for a in range(NP)) if y <= sx(y) else 0
def J1(y: Nat, b: Nat, i: Nat) -> Real: return J0(y, b, i) if y <= sx(y) else J0(sx(y), sm(b), i)
@table(NP, NP, NP, 10)
def KB(a: Nat, b: Nat, c: Nat, m: Nat) -> Real:
    x = tri(a, b)
    return sum(RG(F2(m, b, d), x, tri(c, d)) for d in range(NP)) if a * NP + c <= sm(a) * NP + sm(c) else 0
@table(NP, NP, 10)
def KC(a: Nat, c: Nat, m: Nat) -> Real:
    return sum(KB(a, b, c, m) for b in range(NP)) if a * NP + c <= sm(a) * NP + sm(c) else 0
def KD(a: Nat, c: Nat, m: Nat) -> Real: return KC(a, c, m) if a * NP + c <= sm(a) * NP + sm(c) else KC(sm(a), sm(c), m)
@table(3, 16, NP, NP)
def MA(z: Nat, m: Nat, a: Nat, c: Nat) -> Real:
    return sum(C(m % 4, b) * J1(tri(c, a), b, m // 4) for b in range(NP)) if z == 0 else (sum(C(m % 4, b) * J1(tri(b, a), c, m // 4) for b in range(NP)) if z == 1 else (KD(a, c, m) if m < 10 else 0))
@table(3, 16, M, NP)
def MH(z: Nat, m: Nat, q: Nat, a: Nat) -> Real: return sum(C(q, c) * MA(z, m, a, c) for c in range(NP))
@table(3, 16, M, M)
def MO(z: Nat, m: Nat, p: Nat, q: Nat) -> Real: return sum(C(p, a) * MH(z, m, q, a) for a in range(NP))
def RF(z: Nat, m: Nat, p: Nat, q: Nat) -> Real: return MO(2, m, p, q) + sn(z) * MO(2, m, q, p)
def RU(z: Nat, x: Nat, y: Nat) -> Real:
    return MO(0, 4 * (x // M) + y // M, x % M, y % M) + sn(z) * MO(1, 4 * (x // M) + y // M, x % M, y % M) if y < 4 * M else (RF(z, y - 4 * M, x // M, x % M) if x < 4 * M else sum(F(x - 4 * M, p, q) * RF(z, y - 4 * M, p, q) for p in range(M) for q in range(M)))
@table(2, NF, NF)
def RS(z: Nat, x: Nat, y: Nat) -> Real: return RU(z, min(x, y), max(x, y))
@table(2, NF, NF)
def RY(z: Nat, j: Nat, a: Nat) -> Real: return sum(Y(z, j, b) * RS(z, a, b) for b in range(NF))
def WS(z: Nat, x: Nat, y: Nat) -> Real:
    return (K0(x // M, y // M, x % M, y % M) + sn(z) * K1(x // M, y // M, x % M, y % M) if x < 4 * M else de(y // M, di(x - 4 * M)) * de(y % M, dj(x - 4 * M))) if y < 4 * M else 0
assert all(psd(NF, lambda i, j: 2 * Y(z, i, j) - sum(Y(z, i, a) * RY(z, j, a) for a in range(NF)) - WS(z, i, j)) for z in range(2))
```

The certificate's arrays, by value or by size: lx: 1079; ce: 1079 × 3; pa: 19900; pb: 19900; half: 880; flip: 880; pm: 12 × 5; CU: 52 × 110; dC: 199 × 199; sm: 199; dT: 199 × 165; wpar: 364; dO: 7 × 364 × 597; dX: 3 × 55 × 597; dL: 4 × 199 × 364; par = [-0.915, 1.455, 0.28, 0.14, 0.07]; dQ: 2 × 199 × 199; gsc: 6 × 3383; gbl: 6 × 3383; gix: 6 × 3383; gof: 6 × 3383; gdi: 6 × 3383; dG: 2471425; dY: 2 × 325221; tg: 621; st: 620; dK = [1100, 850, 500, 350, 250, 180, 140, 120, 120, 160, 380]; dc: 11 × 1100; dorb: 11 × 1100 × 5; e2: 11; dim = [195, 199, 880, 110, 51, 11, 619, 2, 1100].

The calls to `show` printed:

```text
[-17.18490750752069042373570 +/- 3.99e-24]
```

## Proof

Comments that start with `-->` or `/->` are Lean's own output: what is new in the first goal and its hypotheses before the next tactic, apart from very long entries. In them, … is a subterm that hasn't changed since that goal or hypothesis was last shown.

```lean
section
open MeasureTheory Real Finset Filter Topology
noncomputable section
@[fun_prop] def PB (f : Space → ℝ) : Prop := Measurable f ∧ ∃ (C : ℝ) (n : ℕ), 0 ≤ C ∧ ∀ x, |f x| ≤ C * (1+‖x‖)^n
def RD (f : Space → ℝ) : Prop := Measurable f ∧ ∀ n : ℕ, ∃ C, ∀ x, |f x| * (1+‖x‖)^n ≤ C
section
variable {f g : Space → ℝ}
@[fun_prop] lemma PB.const (c : ℝ) : PB fun _ => c := ⟨measurable_const,|c|,0,by simp⟩
@[fun_prop] lemma PB.mul (hf : PB f) (hg : PB g) : PB fun x => f x*g x := by
  obtain ⟨a,C,n,_,h⟩ := hf; obtain ⟨b,D,m,_,k⟩ := hg
  refine ⟨a.mul b,C*D,n+m,by positivity,fun x => ?_⟩
  grw [abs_mul,h x,k x]; apply le_of_eq; ring
@[fun_prop] lemma PB.add (hf : PB f) (hg : PB g) : PB fun x => f x+g x := by
  obtain ⟨a,C,n,_,h⟩ := hf; obtain ⟨b,D,m,_,k⟩ := hg
  refine ⟨a.add b,C+D,n+m,by positivity,fun x => ?_⟩
  grw [abs_add_le,h x,k x,add_mul]; gcongr <;> simp
@[fun_prop] lemma PB.sub (hf : PB f) (hg : PB g) : PB fun x => f x-g x := by
  simpa [sub_eq_add_neg] using hf.add ((PB.const (-1)).mul hg)
@[fun_prop] lemma PB.pow (hf : PB f) (n : ℕ) : PB fun x => f x^n := by
  induction n with
  | zero => simpa using PB.const 1
  | succ n h => exact h.mul hf
def rr (c x : Space) : ℝ := ‖x-c‖
def yy (c : Space) (k : Fin 3) (x : Space) : ℝ := x k-c k
def uu (c : Space) (k : Fin 3) (x : Space) : ℝ := yy c k x/rr c x
lemma rr0 (c x) : 0 ≤ rr c x := norm_nonneg _
@[fun_prop] lemma rr_c (c) : Continuous (rr c) := by unfold rr; fun_prop
@[fun_prop] lemma yy_c (c k) : Continuous (yy c k) := by unfold yy; /-> ⊢ Continuous fun x => x.ofLp k - c.ofLp k -/ fun_prop
lemma rr_sq (c x) : rr c x^2 = yy c 0 x^2+yy c 1 x^2+yy c 2 x^2 := by
  simp [rr,yy,EuclideanSpace.norm_sq_eq,Fin.sum_univ_three]
lemma yy_le (c k x) : |yy c k x| ≤ rr c x := PiLp.norm_apply_le (x-c) k
lemma rr_le (c x) : rr c x ≤ (1+‖c‖)*(1+‖x‖)^1 := by
  unfold rr; /-> ⊢ ‖x - c‖ ≤ (1 + ‖c‖) * (1 + ‖x‖) ^ 1 -/ nlinarith [norm_sub_le x c,norm_nonneg x,norm_nonneg c]
@[fun_prop] lemma PB.r (c) : PB (rr c) := ⟨by fun_prop,_,1,by positivity,fun x => (abs_of_nonneg (rr0 c x)).le.trans (rr_le c x)⟩
@[fun_prop] lemma PB.y (c k) : PB (yy c k) := ⟨by fun_prop,_,1,by positivity,fun x => (yy_le c k x).trans (rr_le c x)⟩
@[fun_prop] lemma PB.u (c k) : PB (uu c k) := ⟨by unfold uu; fun_prop,1,0,by simp,fun x => by
  --> ⊢ |uu c k x| ≤ 1 * (1 + ‖x‖) ^ 0
  simpa [uu,abs_div,abs_of_nonneg (rr0 c x)] using div_le_one_of_le₀ (yy_le c k x) (rr0 c x)⟩
lemma rr_ae (c) : ∀ᵐ x, rr c x ≠ 0 := by
  filter_upwards [Measure.ae_ne volume c] with x h; /-> x : Space;  h : x ≠ c -/ simpa [rr,sub_eq_zero]
lemma RD.bd (h : RD f) : ∃ C, ∀ x, |f x| ≤ C := by simpa using h.2 0
lemma RD.pb (h : RD f) : PB f := by
  obtain ⟨C,k⟩ := h.bd; /-> C : ℝ;  k : ∀ (x : Space), |f x| ≤ C -/ exact ⟨h.1,C,0,(abs_nonneg _).trans (k 0),by simpa⟩
lemma RD.ml (hg : RD g) (hf : PB f) : RD fun x => f x*g x := by
  obtain ⟨a,C,n,_,h⟩ := hf
  --> a : Measurable f;  C : ℝ;  n : ℕ;  left✝ : 0 ≤ C;  h : ∀ (x : Space), |f x| ≤ C * (1 + ‖x‖) ^ n
  refine ⟨a.mul hg.1,fun m => ?_⟩
  --> m : ℕ  ⊢ ∃ C, ∀ (x : Space), |(fun x => f x * g x) x| * (1 + ‖x‖) ^ m ≤ C
  obtain ⟨D,k⟩ := hg.2 (n+m)
  --> D : ℝ;  k : ∀ (x : Space), |g x| * (1 + ‖x‖) ^ (n + m) ≤ D
  refine ⟨C*D,fun x => ?_⟩
  --> x : Space  ⊢ |(fun x => f x * g x) x| * (1 + ‖x‖) ^ m ≤ C * D
  grw [abs_mul,h x,← k x]; apply le_of_eq; /-> ⊢ C * (1 + ‖x‖) ^ n * |g x| * (1 + ‖x‖) ^ m = C * (|g x| * (1 + ‖x‖) ^ (n + m)) -/ ring
lemma RD.eq (h : RD f) (e : ∀ x, g x = f x) : RD g := funext e ▸ h
lemma RD.mr (hg : RD g) (hf : PB f) : RD fun x => g x*f x := (hg.ml hf).eq fun _ => mul_comm _ _
lemma RD.add (hf : RD f) (hg : RD g) : RD fun x => f x+g x := …  -- left out, as it's much like another proof
lemma RD.cs (h : Continuous f) (k : HasCompactSupport f) : RD f := by
  refine ⟨h.measurable,fun n => ?_⟩
  obtain ⟨C,h⟩ := (show Continuous fun x => f x*(1+‖x‖)^n by fun_prop).bounded_above_of_compact_support k.mul_right
  exact ⟨C,fun x => by simpa [abs_of_nonneg (show 0 ≤ 1+‖x‖ by positivity)] using h x⟩
lemma RD.zero : RD fun _ => 0 := ⟨measurable_const,fun n => ⟨0,by simp⟩⟩
lemma RD.int (h : RD f) : Integrable f := …  -- left out, as it's much like another proof
lemma RD.intr (h : RD f) (c) : Integrable fun x => f x/rr c x := by
  obtain ⟨C,k⟩ := h.bd
  --> C : ℝ;  k : ∀ (x : Space), |f x| ≤ C
  have : Integrable fun x : Space => exp (-1*‖x‖^2)/‖x‖ := by
    rw [integrable_fun_norm_addHaar volume (f := fun r => exp (-1*r^2)/r)]
    --> ⊢ IntegrableOn (fun y => y ^ (Module.finrank ℝ Space - 1) • (rexp (-1 * y ^ 2) / y)) (Set.Ioi 0) volume
    refine (integrable_mul_exp_neg_mul_sq one_pos).integrableOn.congr_fun (fun x hx => ?_) measurableSet_Ioi
    --> x : ℝ;  hx : x ∈ Set.Ioi 0
    --> ⊢ (fun x => x * rexp (-1 * x ^ 2)) x = x ^ (Module.finrank ℝ Space - 1) • (rexp (-1 * x ^ 2) / x)
    have : 0 < x := hx
    simp; /-> ⊢ x * rexp (-x ^ 2) = x ^ 2 * (rexp (-x ^ 2) / x) -/ field_simp
  have h0 := (abs_nonneg _).trans (k 0)
  --> h0 : 0 ≤ C
  refine (h.int.abs.add ((this.comp_sub_right c).const_mul (C*exp 1))).mono' (h.1.div (by fun_prop)).aestronglyMeasurable (.of_forall fun x => ?_)
  --> x : Space
  --> ⊢ ‖f x / rr c x‖ ≤ ((fun a => |f a|) + fun x => C * rexp 1 * (rexp (-1 * ‖x - c‖ ^ 2) / ‖x - c‖)) x
  simp only [rr,norm_div,norm_norm,Pi.add_apply]; rw [norm_eq_abs]
  --> ⊢ |f x| / ‖x - c‖ ≤ |f x| + C * rexp 1 * (rexp (-1 * ‖x - c‖ ^ 2) / ‖x - c‖)
  rcases le_total 1 ‖x-c‖ with l|l
  --> l : 1 ≤ ‖x - c‖
  · exact le_add_of_le_of_nonneg (div_le_self (abs_nonneg _) l) (by positivity)
  --> l : ‖x - c‖ ≤ 1
  · apply le_add_of_nonneg_of_le (abs_nonneg _)
    --> ⊢ |f x| / ‖x - c‖ ≤ C * rexp 1 * (rexp (-1 * ‖x - c‖ ^ 2) / ‖x - c‖)
    rw [← mul_div_assoc,mul_assoc,← exp_add]; gcongr
    --> ⊢ |f x| ≤ C * rexp (1 + -1 * ‖x - c‖ ^ 2)
    exact (k x).trans (le_mul_of_one_le_right h0 (one_le_exp (by nlinarith [norm_nonneg (x-c)])))
lemma RD.ex {a : ℝ} (h : 0 < a) (c) : RD fun x => exp (-a*rr c x) := by
  refine ⟨by fun_prop,fun n => ⟨n.factorial/a^n*exp (a*(1+‖c‖)),fun x => ?_⟩⟩
  --> n : ℕ;  x : Space
  --> ⊢ |(fun x => rexp (-a * rr c x)) x| * (1 + ‖x‖) ^ n ≤ ↑n.factorial / a ^ n * rexp (a * (1 + ‖c‖))
  have := pow_div_factorial_le_exp (a*(1+‖x‖)) (by positivity) n
  --> this : (a * (1 + ‖x‖)) ^ n / ↑n.factorial ≤ rexp (a * (1 + ‖x‖))
  have : (1+‖x‖)^n ≤ n.factorial/a^n*exp (a*(1+‖x‖)) := by
    grw [← this,mul_pow]; apply le_of_eq; /-> ⊢ (1 + ‖x‖) ^ n = ↑n.factorial / a ^ n * (a ^ n * (1 + ‖x‖) ^ n / ↑n.factorial) -/ field_simp
  grw [this,abs_exp,mul_left_comm,← exp_add]; gcongr _ * exp ?_
  --> ⊢ -a * rr c x + a * (1 + ‖x‖) ≤ a * (1 + ‖c‖)
  unfold rr; /-> ⊢ -a * ‖x - c‖ + a * (1 + ‖x‖) ≤ a * (1 + ‖c‖) -/ nlinarith [norm_sub_norm_le x c]
abbrev ee (k : Fin 3) : Space := EuclideanSpace.single k 1
def Der (k : Fin 3) (f g : Space → ℝ) := ∀ᵐ x : Space, ∀ t : ℝ, HasDerivAt (fun t : ℝ => f (x+t • ee k)) (g (x+t • ee k)) t
variable {k : Fin 3} {f' g' : Space → ℝ}
lemma Der.eq (h : Der k f f') (e : ∀ x, g' x = f' x) : Der k f g' := funext e ▸ h
lemma Der.const (c : ℝ) : Der k (fun _ => c) fun _ => 0 := .of_forall fun _ _ => hasDerivAt_const _ _
lemma Der.add (h : Der k f f') (l : Der k g g') : Der k (fun x => f x+g x) fun x => f' x+g' x := by
  filter_upwards [h,l] with x a b t using (a t).add (b t)
lemma Der.mul (h : Der k f f') (l : Der k g g') : Der k (fun x => f x*g x) fun x => f' x*g x+f x*g' x := by
  filter_upwards [h,l] with x a b t using (a t).mul (b t)
lemma Der.cm (h : Der k f f') (c : ℝ) : Der k (fun x => c*f x) fun x => c*f' x := ((Der.const c).mul h).eq (by simp)
lemma Der.pow (h : Der k f f') (n : ℕ) : Der k (fun x => f x^n) fun x => n*f x^(n-1)*f' x := by
  filter_upwards [h] with x a t using (a t).pow n
lemma Der.ex (h : Der k f f') : Der k (fun x => exp (f x)) fun x => exp (f x)*f' x := by
  filter_upwards [h] with x a t using (a t).exp
lemma Der.y (c i) : Der k (yy c i) fun _ => if i=k then 1 else 0 := .of_forall fun x t => by
  --> ⊢ HasDerivAt (fun t => yy c i (x + t • ee k)) ((fun x => if i = k then 1 else 0) (x + t • ee k)) t
  by_cases h : i=k <;> simp [yy,h,hasDerivAt_const]
  --> h : i = k  ⊢ HasDerivAt (HAdd.hAdd (x.ofLp k)) 1 t
  exact (hasDerivAt_id' t).const_add _
lemma Der.r2 (c) : Der k (fun x => rr c x^2) fun x => 2*yy c k x := by
  simp only [rr_sq]
  --> ⊢ Der k (fun x => yy c 0 x ^ 2 + yy c 1 x ^ 2 + yy c 2 x ^ 2) fun x => 2 * yy c k x
  exact ((((Der.y c 0).pow 2).add ((Der.y c 1).pow 2)).add ((Der.y c 2).pow 2)).eq (by fin_cases k <;> simp)
lemma line_ae (c k) : ∀ᵐ x, ∀ t : ℝ, rr c (x+t • ee k) ≠ 0 := by
  have : ∀ᵐ x : Space, x ∉ ℝ ∙ ee k := measure_eq_zero_iff_ae_notMem.1 (Measure.addHaar_submodule volume (ℝ ∙ ee k) fun h => by
    --> h : ℝ ∙ ee k = ⊤  ⊢ False
    have := finrank_span_singleton (K := ℝ) (v := ee k) (by simp)
    --> this : Module.finrank ℝ ↥(ℝ ∙ ee k) = 1
    rw [h] at this; /-> this : Module.finrank ℝ ↥⊤ = 1 -/ simp at this)
  filter_upwards [(measurePreserving_sub_right volume c).quasiMeasurePreserving.ae this] with x h t e
  --> x : Space;  h : x - c ∉ ℝ ∙ ee k;  t : ℝ;  e : rr c (x + t • ee k) = 0  ⊢ False
  rw [rr,norm_eq_zero,sub_eq_zero] at e
  --> e : x + t • ee k = c
  exact h (Submodule.mem_span_singleton.2 ⟨-t,by simp [← e]⟩)
lemma Der.r (c) : Der k (rr c) (uu c k) := by
  filter_upwards [Der.r2 (k := k) c,line_ae c k] with x a b t
  --> x : Space;  a : ∀ (t : ℝ), HasDerivAt (fun t => rr c (x + t • ee k) ^ 2) (2 * yy c k (x + t • ee k)) t
  --> b : ∀ (t : ℝ), rr c (x + t • ee k) ≠ 0;  t : ℝ
  --> ⊢ HasDerivAt (fun t => rr c (x + t • ee k)) (uu c k (x + t • ee k)) t
  have := (a t).sqrt (pow_ne_zero 2 (b t))
  --> this : HasDerivAt (fun y => √(rr c (x + y • ee k) ^ 2)) (2 * yy c k (x + t • ee k) / (2 * √(rr c (x + t • ee k) ^ 2))) t
  simp only [sqrt_sq (rr0 _ _)] at this
  --> this : HasDerivAt (fun y => rr c (x + y • ee k)) (2 * yy c k (x + t • ee k) / (2 * rr c (x + t • ee k))) t
  exact this.congr_deriv (by unfold uu; /-> ⊢ 2 * yy c k (x + t • ee k) / (2 * rr c (x + t • ee k)) = yy c k (x + t • ee k) / rr c (x + t • ee k) -/ ring)
lemma Der.u (c) : Der k (uu c k) fun x => (1-uu c k x^2)/rr c x := by
  filter_upwards [Der.r (k := k) c,Der.y (k := k) c k,line_ae c k] with x a y b t
  --> x : Space;  a : ∀ (t : ℝ), HasDerivAt (fun t => rr c (x + t • ee k)) (uu c k (x + t • ee k)) t
  --> y : ∀ (t : ℝ), HasDerivAt (fun t => yy c k (x + t • ee k)) (if k = k then 1 else 0) t
  --> b : ∀ (t : ℝ), rr c (x + t • ee k) ≠ 0;  t : ℝ
  --> ⊢ HasDerivAt (fun t => uu c k (x + t • ee k)) ((1 - uu c k (x + t • ee k) ^ 2) / rr c (x + t • ee k)) t
  refine ((y t).div (a t) (b t)).congr_deriv ?_
  --> ⊢ ((if k = k then 1 else 0) * rr c (x + t • ee k) - yy c k (x + t • ee k) * uu c k (x + t • ee k)) / rr c (x + t • ee k) ^ 2 = (1 - uu c k (x + t • ee k) ^ 2) / rr c (x + t • ee k)
  have := b t
  --> this : rr c (x + t • ee k) ≠ 0
  simp [uu]; /-> ⊢ (rr c (x + t • ee k) - yy c k (x + t • ee k) * (yy c k (x + t • ee k) / rr c (x + t • ee k))) / rr c (x + t • ee k) ^ 2 = (1 - (yy c k (x + t • ee k) / rr c (x + t • ee k)) ^ 2) / rr c (x + t • ee k) -/ field_simp
lemma Der.int (h : Der k f g) (a : Integrable f) (b : Integrable g) (m : Measurable g) : ∫ x, g x = 0 := by
  have I : Integrable (Function.uncurry fun (x : Space) (t : ℝ) => g (x+t • ee k)) (volume.prod (volume.restrict (Set.Ioc 0 1))) := by
    rw [integrable_prod_iff' (Measurable.aestronglyMeasurable (by unfold Function.uncurry; /-> ⊢ Measurable fun a => (fun x t => g (x + t • ee k)) a.1 a.2 -/ fun_prop))]
    --> ⊢ (∀ᵐ (y : ℝ) ∂volume.restrict (Set.Ioc 0 1), Integrable (fun x => Function.uncurry (fun x t => g (x + t • ee k)) (x, y)) volume) ∧ Integrable (fun y => ∫ (x : Space), ‖Function.uncurry (fun x t => g (x + t • ee k)) (x, y)‖) (volume.restrict (Set.Ioc 0 1))
    refine ⟨.of_forall fun t => b.comp_add_right (t • ee k),?_⟩
    --> ⊢ Integrable (fun y => ∫ (x : Space), ‖Function.uncurry (fun x t => g (x + t • ee k)) (x, y)‖) (volume.restrict (Set.Ioc 0 1))
    simp only [Function.uncurry,integral_add_right_eq_self (fun x => ‖g x‖)]; /-> ⊢ Integrable (fun y => ∫ (x : Space), ‖g x‖ ∂volume) (volume.restrict (Set.Ioc 0 1)) -/ exact integrable_const _
  have := integral_integral_swap I
  --> this : ∫ (x : Space), ∫ (y : ℝ) in Set.Ioc 0 1, g (x + y • ee k) = ∫ (y : ℝ) in Set.Ioc 0 1, ∫ (x : Space), g (x + y • ee k)
  rw [integral_congr_ae (g := fun x => f (x+ee k)-f x),integral_sub (a.comp_add_right _) a] at this
  --> this : (∫ (a : Space), f (a + ee k)) - ∫ (a : Space), f a = ∫ (y : ℝ) in Set.Ioc 0 1, ∫ (x : Space), g (x + y • ee k)
  · simpa [integral_add_right_eq_self] using this.symm
  --> ⊢ (fun x => ∫ (y : ℝ) in Set.Ioc 0 1, g (x + y • ee k)) =ᵐ[volume] fun x => f (x + ee k) - f x
  filter_upwards [h,I.prod_right_ae] with x p q
  --> x : Space;  p : ∀ (t : ℝ), HasDerivAt (fun t => f (x + t • ee k)) (g (x + t • ee k)) t
  --> q : Integrable (fun y => Function.uncurry (fun x t => g (x + t • ee k)) (x, y)) (volume.restrict (Set.Ioc 0 1))
  --> ⊢ ∫ (y : ℝ) in Set.Ioc 0 1, g (x + y • ee k) = f (x + ee k) - f x
  rw [← intervalIntegral.integral_of_le zero_le_one,intervalIntegral.integral_eq_sub_of_hasDerivAt (fun t _ => p t) ((intervalIntegrable_iff_integrableOn_Ioc_of_le zero_le_one).2 q)]; /-> ⊢ f (x + 1 • ee k) - f (x + 0 • ee k) = f (x + ee k) - f x -/ simp
end
def HS : Submodule ℝ ((Space → ℝ) × (Fin 3 → Space → ℝ)) where
  carrier := {u | RD u.1 ∧ ∀ k, RD (u.2 k) ∧ Der k u.1 (u.2 k)}
  zero_mem' := ⟨RD.zero,fun _ => ⟨RD.zero,Der.const 0⟩⟩
  add_mem' a b := ⟨a.1.add b.1,fun k => ⟨(a.2 k).1.add (b.2 k).1,(a.2 k).2.add (b.2 k).2⟩⟩
  smul_mem' c _ a := ⟨a.1.ml (.const c),fun k => ⟨(a.2 k).1.ml (.const c),(a.2 k).2.cm c⟩⟩
def HH : Type := HS
instance : AddCommGroup HH := inferInstanceAs (AddCommGroup HS)
instance : Module ℝ HH := inferInstanceAs (Module ℝ HS)
def vl : HH →ₗ[ℝ] Space → ℝ := ⟨⟨fun u => u.1.1,fun _ _ => rfl⟩,fun _ _ => rfl⟩
def dv (k : Fin 3) : HH →ₗ[ℝ] Space → ℝ := ⟨⟨fun u => u.1.2 k,fun _ _ => rfl⟩,fun _ _ => rfl⟩
lemma vl_rd (u) : RD (vl u) := u.2.1
lemma dv_rd (k u) : RD (dv k u) := (u.2.2 k).1
lemma vl_der (k u) : Der k (vl u) (dv k u) := (u.2.2 k).2
@[fun_prop] lemma vl_pb (u) : PB (vl u) := (vl_rd u).pb
lemma vv (u v) : RD fun x => vl u x*vl v x := (vl_rd u).mr (vl_pb v)
lemma dd (k u v) : RD fun x => dv k u x*dv k v x := (dv_rd k u).mr (dv_rd k v).pb
abbrev BF := HH →ₗ[ℝ] HH →ₗ[ℝ] ℝ
def mkB {V X : Type} [AddCommGroup V] [Module ℝ V] [MeasureSpace X] (B : V → V → X → ℝ) (i : ∀ u v, Integrable (B u v)) (s : ∀ u v x, B u v x = B v u x)
    (l : ∀ u v w x, B (u+v) w x = B u w x+B v w x) (m : ∀ (c : ℝ) u w x, B (c • u) w x = c*B u w x) : V →ₗ[ℝ] V →ₗ[ℝ] ℝ :=
  LinearMap.mk₂ ℝ (fun u v => ∫ x, B u v x) (fun u v w => by simp only [l]; /-> ⊢ ∫ (x : X), B u w x + B v w x = (∫ (x : X), B u w x) + ∫ (x : X), B v w x -/ exact integral_add (i _ _) (i _ _))
   (by simp [m,integral_const_mul]) (fun u v w => by simp only [s u,l]; exact integral_add (i _ _) (i _ _)) (fun c u v => by simp [s u,m,integral_const_mul])
macro "bil" : tactic => `(tactic| (intros; (try simp only [map_add,map_smul,Pi.add_apply,Pi.smul_apply,smul_eq_mul,Fin.sum_univ_three]); ring))
def bS : BF := mkB (fun u v x => vl u x*vl v x) (fun u v => (vv u v).int) (by bil) (by bil) (by bil)
def bU (c : Space) : BF := mkB (fun u v x => vl u x*vl v x/rr c x) (fun u v => (vv u v).intr c) (by bil) (by bil) (by bil)
def bR (c : Space) : BF := mkB (fun u v x => vl u x*vl v x*rr c x) (fun u v => ((vv u v).mr (.r c)).int) (by bil) (by bil) (by bil)
def bD : BF := mkB (fun u v x => ∑ k, dv k u x*dv k v x) (fun u v => integrable_finsetSum _ fun k _ => (dd k u v).int) (by bil) (by bil) (by bil)
lemma bS_ (u v) : bS u v = ∫ x, vl u x*vl v x := rfl
lemma bU_ (c u v) : bU c u v = ∫ x, vl u x*vl v x/rr c x := rfl
lemma bR_ (c u v) : bR c u v = ∫ x, vl u x*vl v x*rr c x := rfl
lemma bD_ (u v) : bD u v = ∫ x, ∑ k, dv k u x*dv k v x := rfl
lemma bSs (u v) : bS u v = bS v u := by simp only [bS_,mul_comm]
lemma bUs (c u v) : bU c u v = bU c v u := by simp only [bU_,mul_comm]
lemma bDs (u v) : bD u v = bD v u := by simp only [bD_,mul_comm]
lemma bSp (u) : 0 ≤ bS u u := integral_nonneg fun _ => mul_self_nonneg _
lemma bUp (c u) : 0 ≤ bU c u u := integral_nonneg fun _ => div_nonneg (mul_self_nonneg _) (rr0 _ _)
lemma bDp (u) : 0 ≤ bD u u := integral_nonneg fun _ => sum_nonneg fun _ _ => mul_self_nonneg _
lemma ibp (u v : HH) (g : Fin 3 → Space → ℝ) (h : ∀ k, Der k (dv k u) (g k)) (m : ∀ k, Measurable (g k)) (i : ∀ k, Integrable fun x => g k x*vl v x) :
    bD u v = -∫ x, (∑ k, g k x)*vl v x := by
  simp only [bD_,sum_mul]
  --> ⊢ ∫ (x : Space), ∑ k, (dv k) u x * (dv k) v x = -∫ (x : Space), ∑ i, g i x * vl v x
  rw [integral_finsetSum _ fun k _ => (dd k u v).int,integral_finsetSum _ fun k _ => i k,← sum_neg_distrib]
  --> ⊢ ∑ i, ∫ (a : Space), (dv i) u a * (dv i) v a = ∑ x, -∫ (a : Space), g x a * vl v a ∂volume
  refine sum_congr rfl fun k _ => ?_
  --> k : Fin 3;  x✝ : k ∈ univ
  --> ⊢ ∫ (a : Space), (dv k) u a * (dv k) v a = -∫ (a : Space), g k a * vl v a ∂volume
  have := ((h k).mul (vl_der k v)).int ((dv_rd k u).mr (vl_pb v)).int ((i k).add (dd k u v).int) (((m k).mul (vl_rd v).1).add (dd k u v).1)
  --> this : ∫ (x : Space), g k x * vl v x + (dv k) u x * (dv k) v x = 0
  rw [integral_add (i k) (dd k u v).int] at this; /-> this : ∫ (a : Space), g k a * vl v a ∂volume + ∫ (a : Space), (dv k) u a * (dv k) v a ∂volume = 0 -/ linarith
lemma bRU (c u v) : 2*bS u v ≤ bU c v v+bR c u u := by
  have a := (vv v v).intr c; have b := ((vv u u).mr (.r c)).int
  --> a : Integrable (fun x => vl v x * vl v x / rr c x) volume
  --> b : Integrable (fun x => vl u x * vl u x * rr c x) volume
  rw [bS_,bU_,bR_,← integral_const_mul,← integral_add a b]
  --> ⊢ ∫ (a : Space), 2 * (vl u a * vl v a) ≤ ∫ (a : Space), vl v a * vl v a / rr c a + vl u a * vl u a * rr c a
  refine integral_mono_ae ((vv u v).int.const_mul _) (a.add b) ?_
  --> ⊢ (fun a => 2 * (vl u a * vl v a)) ≤ᵐ[volume] fun a => vl v a * vl v a / rr c a + vl u a * vl u a * rr c a
  filter_upwards [rr_ae c] with x h
  --> x : Space;  h : rr c x ≠ 0
  --> ⊢ 2 * (vl u x * vl v x) ≤ vl v x * vl v x / rr c x + vl u x * vl u x * rr c x
  have := (rr0 c x).lt_of_ne' h
  --> this : 0 < rr c x
  field_simp; /-> ⊢ 2 * vl u x * vl v x * rr c x ≤ vl v x ^ 2 + vl u x ^ 2 * rr c x ^ 2 -/ nlinarith [sq_nonneg (vl v x-vl u x*rr c x)]
end
end

section
open MeasureTheory Real Finset Filter Topology
noncomputable section
lemma ladder {I : Type} (a b : BF) (as : ∀ u v, a u v = a v u) (bs : ∀ u v, b u v = b v u) (ap : ∀ u, 0 ≤ a u u) (bp : ∀ u, 0 ≤ b u u)
    (M : I → HH) (d : I → ℕ) (l : ℕ → ℝ) (lm : StrictMono l) (lp : ∀ n, 0 < l n)
    (h : ∀ i, ∃ v ∈ Submodule.span ℝ (M '' {j | d j < d i}), a (M i) = l (d i) • b (M i)+b v)
    (n : ℕ) (ψ : HH) (o : ∀ i, d i < n → b (M i) ψ = 0) (φ) (hφ : φ ∈ Submodule.span ℝ (Set.range M)) :
    l n*(2*b φ ψ-b φ φ) ≤ a ψ ψ := by
  let V n := Submodule.span ℝ (M '' {j | d j < n})
  have Vm : Monotone V := fun i j h => Submodule.span_mono (Set.image_mono fun x hx => lt_of_lt_of_le hx h)
  let W i := V (i+1) ⊓ LinearMap.ker (a-l i • b)
  have Wm : ∀ i e, e ∈ W i ↔ e ∈ V (i+1) ∧ a e = l i • b e := by simp [W,sub_eq_zero]
  let U : ℕ → Submodule ℝ HH := fun n => Nat.rec ⊥ (fun i u => u ⊔ W i) n
  have Us : ∀ i u, u ∈ U (i+1) ↔ ∃ y ∈ U i, ∃ e ∈ W i, y+e=u := fun _ _ => Submodule.mem_sup
  have U0 : ∀ u ∈ U 0, u = 0 := fun u h => h
  have sol : ∀ i j, i ≤ j → ∀ v ∈ U i, ∃ w ∈ V i, a w = l j • b w-b v := by
    intro i j; induction i with
    --> j : ℕ  ⊢ 0 ≤ j → ∀ v ∈ U 0, ∃ w ∈ V 0, a w = l j • b w - b v
    | zero => intro _ v h; /-> a✝ : 0 ≤ j;  v : HH;  h : v ∈ U 0 -/ exact ⟨0,zero_mem _,by simp [U0 v h]⟩
    | succ i ih =>
      --> j i : ℕ;  ih : i ≤ j → ∀ v ∈ U i, ∃ w ∈ V i, a w = l j • b w - b v
      --> ⊢ i + 1 ≤ j → ∀ v ∈ U (i + 1), ∃ w ∈ V (i + 1), a w = l j • b w - b v
      intro hj v h
      --> hj : i + 1 ≤ j;  v : HH;  h : v ∈ U (i + 1)
      obtain ⟨y,hy,e,he,rfl⟩ := (Us _ _).1 h
      --> y : HH;  hy : y ∈ U i;  e : HH;  he : e ∈ W i;  h : y + e ∈ U (i + 1)
      --> ⊢ ∃ w ∈ V (i + 1), a w = l j • b w - b (y + e)
      obtain ⟨w,p,q⟩ := ih (by omega) y hy
      --> w : HH;  p : w ∈ V i;  q : a w = l j • b w - b y
      rw [Wm] at he
      --> he : e ∈ V (i + 1) ∧ a e = l i • b e
      refine ⟨w+(l j-l i)⁻¹ • e,add_mem (Vm (by omega) p) (Submodule.smul_mem _ _ he.1),?_⟩
      --> ⊢ a (w + (l j - l i)⁻¹ • e) = l j • b (w + (l j - l i)⁻¹ • e) - b (y + e)
      have := sub_pos.2 (lm hj : l i < l j)
      --> this : 0 < l j - l i
      ext z; simp [q,he.2]; field_simp; /-> z : HH  ⊢ (l j * (b w) z - (b y) z) * (l j - l i) + l i * (b e) z = l j * ((b w) z * (l j - l i) + (b e) z) - (l j - l i) * ((b y) z + (b e) z) -/ ring
  have VU : ∀ i, V i ≤ U i := by
    intro i; induction i with
    --> ⊢ V 0 ≤ U 0
    | zero => simp [V]
    | succ i ih =>
      --> i : ℕ;  ih : V i ≤ U i  ⊢ V (i + 1) ≤ U (i + 1)
      apply Submodule.span_le.2; rintro _ ⟨j,hj,rfl⟩
      --> j : I;  hj : j ∈ {j | d j < i + 1}  ⊢ M j ∈ ↑(U (i + 1))
      rcases Nat.lt_succ_iff_lt_or_eq.1 hj with k|rfl
      --> k : d j < i
      · exact Submodule.mem_sup_left (ih (Submodule.subset_span ⟨j,k,rfl⟩))
      --> ih : V (d j) ≤ U (d j);  hj : j ∈ {j_1 | d j_1 < d j + 1}  ⊢ M j ∈ ↑(U (d j + 1))
      obtain ⟨v,p,q⟩ := h j
      --> v : HH;  p : v ∈ Submodule.span ℝ (M '' {j_1 | d j_1 < d j});  q : a (M j) = l (d j) • b (M j) + b v
      obtain ⟨w,r,s⟩ := sol _ _ le_rfl v (ih p)
      --> w : HH;  r : w ∈ V (d j);  s : a w = l (d j) • b w - b v
      exact (Us _ _).2 ⟨-w,neg_mem (ih r),M j+w,(Wm _ _).2 ⟨add_mem (Submodule.subset_span ⟨j,hj,rfl⟩) (Vm (by omega) r),by simp [q,s]⟩,by abel⟩
  have or : ∀ j, ∀ e ∈ W j, ∀ i ≤ j, ∀ v ∈ U i, b v e = 0 := by
    intro j e he i hi v hv
    --> j : ℕ;  e : HH;  he : e ∈ W j;  i : ℕ;  hi : i ≤ j;  v : HH;  hv : v ∈ U i
    obtain ⟨w,_,s⟩ := sol i j hi v hv
    --> w : HH;  left✝ : w ∈ V i;  s : a w = l j • b w - b v
    have := as w e
    --> this : (a w) e = (a e) w
    simpa [s,((Wm _ _).1 he).2,bs e w] using this
  have key : ∀ i, ∀ φ ∈ U i, ∃ c ∈ U i, l n*(2*b φ ψ-b φ φ) ≤ 2*a c ψ-a c c := by
    intro i; induction i with
    --> ⊢ ∀ φ ∈ U 0, ∃ c ∈ U 0, l n * (2 * (b φ) ψ - (b φ) φ) ≤ 2 * (a c) ψ - (a c) c
    | zero => intro v h; /-> v : HH;  h : v ∈ U 0  ⊢ ∃ c ∈ U 0, l n * (2 * (b v) ψ - (b v) v) ≤ 2 * (a c) ψ - (a c) c -/ exact ⟨0,zero_mem _,by simp [U0 v h]⟩
    | succ i ih =>
      --> i : ℕ;  ih : ∀ φ ∈ U i, ∃ c ∈ U i, l n * (2 * (b φ) ψ - (b φ) φ) ≤ 2 * (a c) ψ - (a c) c
      --> ⊢ ∀ φ ∈ U (i + 1), ∃ c ∈ U (i + 1), l n * (2 * (b φ) ψ - (b φ) φ) ≤ 2 * (a c) ψ - (a c) c
      intro v h
      --> v : HH;  h : v ∈ U (i + 1)  ⊢ ∃ c ∈ U (i + 1), l n * (2 * (b v) ψ - (b v) v) ≤ 2 * (a c) ψ - (a c) c
      obtain ⟨y,hy,e,he,rfl⟩ := (Us _ _).1 h
      --> y : HH;  hy : y ∈ U i;  e : HH;  he : e ∈ W i;  h : y + e ∈ U (i + 1)
      --> ⊢ ∃ c ∈ U (i + 1), l n * (2 * (b (y + e)) ψ - (b (y + e)) (y + e)) ≤ 2 * (a c) ψ - (a c) c
      obtain ⟨c,p,q⟩ := ih y hy
      --> c : HH;  p : c ∈ U i;  q : l n * (2 * (b y) ψ - (b y) y) ≤ 2 * (a c) ψ - (a c) c
      have o1 := or i e he i le_rfl
      --> o1 : ∀ v ∈ U i, (b v) e = 0
      have e2 := (Wm _ _).1 he
      --> e2 : e ∈ V (i + 1) ∧ a e = l i • b e
      by_cases k : i < n
      --> k : i < n
      · have : V n ≤ LinearMap.ker (b.flip ψ) := Submodule.span_le.2 (by rintro _ ⟨j,hj,rfl⟩; /-> j : I;  hj : j ∈ {j | d j < n}  ⊢ M j ∈ ↑((LinearMap.flip b) ψ).ker -/ exact o j hj)
        have : b e ψ = 0 := this (Vm k e2.1)
        refine ⟨c,Submodule.mem_sup_left p,?_⟩
        --> ⊢ l n * (2 * (b (y + e)) ψ - (b (y + e)) (y + e)) ≤ 2 * (a c) ψ - (a c) c
        simp [this,bs e y,o1 y hy]; /-> ⊢ l n * (2 * (b y) ψ - ((b y) y + (b e) e)) ≤ 2 * (a c) ψ - (a c) c -/ nlinarith [bp e,lp n]
      --> k : ¬i < n
      obtain ⟨t,t1,t2⟩ : ∃ t ≤ 1, l n = t*l i := ⟨l n/l i,(div_le_one (lp i)).2 (lm.monotone (by omega)),by field_simp [(lp i).ne']⟩
      refine ⟨c+t • e,(Us _ _).2 ⟨c,p,_,Submodule.smul_mem _ _ he,rfl⟩,?_⟩
      --> ⊢ l n * (2 * (b (y + e)) ψ - (b (y + e)) (y + e)) ≤ 2 * (a (c + t • e)) ψ - (a (c + t • e)) (c + t • e)
      have := mul_nonneg (mul_nonneg (lp n).le (bp e)) (sub_nonneg.2 t1)
      --> this : 0 ≤ l n * (b e) e * (1 - t)
      simp [as c e,e2.2,bs e y,bs e c,o1 y hy,o1 c p]; rw [t2] at this q ⊢; /-> q : t * l i * (2 * (b y) ψ - (b y) y) ≤ 2 * (a c) ψ - (a c) c;  this : 0 ≤ t * l i * (b e) e * (1 - t)  ⊢ t * l i * (2 * ((b y) ψ + (b e) ψ) - ((b y) y + (b e) e)) ≤ 2 * ((a c) ψ + t * (l i * (b e) ψ)) - ((a c) c + t * (l i * (t * (b e) e))) -/ nlinarith
  have : Submodule.span ℝ (Set.range M) ≤ ⨆ i, V i := Submodule.span_le.2 (by
    --> ⊢ Set.range M ⊆ ↑(⨆ i, V i)
    rintro _ ⟨j,rfl⟩; /-> j : I  ⊢ M j ∈ ↑(⨆ i, V i) -/ exact Submodule.mem_iSup_of_mem (d j+1) (Submodule.subset_span ⟨j,by simp,rfl⟩))
  obtain ⟨i,hi⟩ := (Submodule.mem_iSup_of_directed _ Vm.directed_le).1 (this hφ)
  --> i : ℕ;  hi : φ ∈ V i
  obtain ⟨c,_,q⟩ := key i φ (VU i hi)
  --> c : HH;  left✝ : c ∈ U i;  q : l n * (2 * (b φ) ψ - (b φ) φ) ≤ 2 * (a c) ψ - (a c) c
  have := ap (ψ-c)
  --> this : 0 ≤ (a (ψ - c)) (ψ - c)
  simp [as ψ c] at this; /-> this : (a c) ψ ≤ (a ψ) ψ - (a c) ψ + (a c) c -/ linarith

open ProbabilityTheory in
lemma moments (c : Space) (G : Space → ℝ) (m : Measurable G) {δ : ℝ} (hδ : 0 < δ) (I : Integrable fun x => G x*exp (δ*rr c x))
    (h : ∀ (t : Space) (n : ℕ), ∫ x, G x*(inner ℝ x t)^n = 0) : ∀ᵐ x, G x = 0 := by
  let μ (G : Space → ℝ) := volume.withDensity fun x => ((G x).toNNReal : ENNReal)
  have A : ∀ F : Space → ℝ, Measurable F → (∀ x, |F x| = |G x|) → ∀ t : Space, 0 ∈ interior (integrableExpSet (fun x => inner ℝ x t) (μ F)) := by
    intro F m e t
    --> F : Space → ℝ;  m : Measurable F;  e : ∀ (x : Space), |F x| = |G x|;  t : Space
    rw [mem_interior_iff_mem_nhds]
    --> ⊢ integrableExpSet (fun x => inner ℝ x t) (μ F) ∈ 𝓝 0
    have : ∀ᶠ s : ℝ in 𝓝 0, ‖s • t‖ < δ := ContinuousAt.eventually_lt (by fun_prop) (by fun_prop) (by simpa)
    filter_upwards [this] with s hs
    --> s : ℝ;  hs : ‖s • t‖ < δ  ⊢ s ∈ integrableExpSet (fun x => inner ℝ x t) (μ F)
    refine (integrable_withDensity_iff_integrable_smul (by fun_prop)).2 ((I.abs.mul_const (exp (δ*‖c‖))).mono' (by fun_prop) (.of_forall fun x => ?_))
    --> x : Space
    --> ⊢ ‖(F x).toNNReal • rexp (s * (fun x => inner ℝ x t) x)‖ ≤ |G x * rexp (δ * rr c x)| * rexp (δ * ‖c‖)
    simp only [NNReal.smul_def,smul_eq_mul,norm_eq_abs,abs_mul,abs_exp,mul_assoc,← exp_add,← e]
    --> ⊢ |↑(F x).toNNReal| * rexp (s * inner ℝ x t) ≤ |F x| * rexp (δ * rr c x + δ * ‖c‖)
    gcongr ?_ * exp ?_
    --> ⊢ |↑(F x).toNNReal| ≤ |F x|
    · rw [NNReal.abs_eq]; /-> ⊢ ↑(F x).toNNReal ≤ |F x| -/ simp [le_abs_self]
    --> ⊢ s * inner ℝ x t ≤ δ * rr c x + δ * ‖c‖
    · grw [← real_inner_smul_right,real_inner_le_norm,hs]; unfold rr; /-> ⊢ ‖x‖ * δ ≤ δ * ‖x - c‖ + δ * ‖c‖ -/ nlinarith [norm_sub_norm_le x c]
  have a := A G m (by simp); have b := A (fun x => -G x) m.neg (by simp)
  --> a : ∀ (t : Space), 0 ∈ interior (integrableExpSet (fun x => inner ℝ x t) (μ G))
  --> b : ∀ (t : Space), 0 ∈ interior (integrableExpSet (fun x => inner ℝ x t) (μ fun x => -G x))
  have fi : ∀ ν : Measure Space, 0 ∈ interior (integrableExpSet (fun x : Space => inner ℝ x 0) ν) → IsFiniteMeasure ν := fun ν h => by
    --> ν : Measure Space;  h : 0 ∈ interior (integrableExpSet (fun x => inner ℝ x 0) ν)  ⊢ IsFiniteMeasure ν
    simpa [integrableExpSet,integrable_const_iff] using interior_subset h
  have := fi _ (a 0); have := fi _ (b 0)
  --> this✝ : IsFiniteMeasure (μ G);  this : IsFiniteMeasure (μ fun x => -G x)
  have E : μ G = μ fun x => -G x := by
    apply Measure.ext_of_charFun; ext t
    --> t : Space  ⊢ charFun (μ G) t = charFun (μ fun x => -G x) t
    have p := a t; have q := b t
    --> p : 0 ∈ interior (integrableExpSet (fun x => inner ℝ x t) (μ G))
    --> q : 0 ∈ interior (integrableExpSet (fun x => inner ℝ x t) (μ fun x => -G x))
    set X := fun x : Space => inner ℝ x t
    have e : ∀ n : ℕ, ∫ x, X x^n ∂μ G = ∫ x, X x^n ∂μ fun x => -G x := by
      intro n
      --> n : ℕ
      have i := integrable_pow_of_mem_interior_integrableExpSet p n
      --> i : Integrable (fun ω => X ω ^ n) (μ G)
      have j := integrable_pow_of_mem_interior_integrableExpSet q n
      --> j : Integrable (fun ω => X ω ^ n) (μ fun x => -G x)
      rw [integrable_withDensity_iff_integrable_smul (by fun_prop)] at i j
      --> i : Integrable (fun x => (G x).toNNReal • X x ^ n) ℙ
      --> j : Integrable (fun x => ((fun x => -G x) x).toNNReal • X x ^ n) ℙ
      rw [integral_withDensity_eq_integral_smul (by fun_prop),integral_withDensity_eq_integral_smul (by fun_prop),← sub_eq_zero,← integral_sub i j]
      --> ⊢ ∫ (a : Space), (G a).toNNReal • X a ^ n - ((fun x => -G x) a).toNNReal • X a ^ n = 0
      simpa [NNReal.smul_def,← sub_mul] using h t n
    have u := analyticOnNhd_complexMGF (X := X) (μ := μ G)
    --> u : AnalyticOnNhd ℂ (complexMGF X (μ G)) {z | z.re ∈ interior (integrableExpSet X (μ G))}
    have v := analyticOnNhd_complexMGF (X := X) (μ := μ fun x => -G x)
    --> v : AnalyticOnNhd ℂ (complexMGF X (μ fun x => -G x)) {z | z.re ∈ interior (integrableExpSet X (μ fun x => -G x))}
    have := AnalyticOnNhd.eqOn_of_preconnected_of_eventuallyEq (U := {z : ℂ | z.re = 0}) (z₀ := 0) (u.mono fun z (hz : z.re = 0) => by simpa [hz] using p) (v.mono fun z (hz : z.re = 0) => by simpa [hz] using q)
      ((convex_singleton (0:ℝ)).linear_preimage Complex.reLm).isPreconnected rfl (by
        --> ⊢ complexMGF X (μ G) =ᶠ[𝓝 0] complexMGF X (μ fun x => -G x)
        have e2 : ∀ n, iteratedDeriv n (complexMGF X (μ G)) 0 = iteratedDeriv n (complexMGF X (μ fun x => -G x)) 0 := fun n => by
          --> n : ℕ  ⊢ iteratedDeriv n (complexMGF X (μ G)) 0 = iteratedDeriv n (complexMGF X (μ fun x => -G x)) 0
          rw [iteratedDeriv_complexMGF (z := 0) p,iteratedDeriv_complexMGF (z := 0) q]
          --> ⊢ ∫ (x : Space), (fun ω => ↑(X ω) ^ n * Complex.exp (0 * ↑(X ω))) x ∂μ G = ∫ (x : Space), (fun ω => ↑(X ω) ^ n * Complex.exp (0 * ↑(X ω))) x ∂μ fun x => -G x
          simp only [zero_mul,Complex.exp_zero,mul_one,← Complex.ofReal_pow,integral_complex_ofReal,e]
        have r := (u 0 p).hasFPowerSeriesAt.sub (v 0 q).hasFPowerSeriesAt
        --> r : HasFPowerSeriesAt (complexMGF X (μ G) - complexMGF X (μ fun x => -G x)) ((FormalMultilinearSeries.ofScalars ℂ fun n => iteratedDeriv n (complexMGF X (μ G)) 0 / ↑n.factorial) - FormalMultilinearSeries.ofScalars ℂ fun n => iteratedDeriv n (complexMGF X (μ fun x => -G x)) 0 / ↑n.factorial) 0
        simp only [e2,sub_self] at r
        --> r : HasFPowerSeriesAt (complexMGF X (μ G) - complexMGF X (μ fun x => -G x)) 0 0
        filter_upwards [r.eventually_eq_zero] with z hz using sub_eq_zero.1 hz)
    --> this : Set.EqOn (complexMGF X (μ G)) (complexMGF X (μ fun x => -G x)) {z | z.re = 0}
    simpa [complexMGF,charFun_apply,mul_comm] using @this Complex.I rfl
  filter_upwards [(withDensity_eq_iff_of_sigmaFinite (by fun_prop) (by fun_prop)).1 E] with x hx
  --> x : Space;  hx : ↑(G x).toNNReal = ↑(-G x).toNNReal
  have := congrArg ENNReal.toReal hx
  --> this : (↑(G x).toNNReal).toReal = (↑(-G x).toNNReal).toReal
  simp at this; /-> this : max (G x) 0 = max (-G x) 0 -/ grind

section
variable (c : Space) (κ : ℝ)
def PP (a : Fin 3 → ℕ) (x : Space) : ℝ := yy c 0 x^a 0*yy c 1 x^a 1*yy c 2 x^a 2
def dn (k : Fin 3) (a : Fin 3 → ℕ) (i : Fin 3) := if i=k then a i-1 else a i
def RR (j : ℕ) (x : Space) := rr c x^j*exp (-κ*rr c x)
def R1 (j : ℕ) (x : Space) := j*RR c κ (j-1) x+ -κ*RR c κ j x
@[fun_prop] lemma PP_pb (a) : PB (PP c a) := by unfold PP; /-> ⊢ PB fun x => yy c 0 x ^ a 0 * yy c 1 x ^ a 1 * yy c 2 x ^ a 2 -/ fun_prop
lemma PP_der (a k) : Der k (PP c a) fun x => a k*PP c (dn k a) x :=
  ((((Der.y c 0).pow _).mul ((Der.y c 1).pow _)).mul ((Der.y c 2).pow _)).eq fun x => by fin_cases k <;> simp [PP,dn] <;> ring
lemma pw (n : ℕ) (x : ℝ) : n*x^(n-1)*x = n*x^n := by cases n <;> simp [pow_succ,mul_assoc]
lemma PP_eu (a k x) : a k*PP c (dn k a) x*yy c k x = a k*PP c a x := by
  fin_cases k <;> simp [PP,dn] <;> [cases a 0; cases a 1; cases a 2] <;> simp <;> ring
lemma RR_der (j k) : Der k (RR c κ j) fun x => R1 c κ j x*uu c k x :=
  (((Der.r c).pow j).mul ((Der.r c).cm _).ex).eq fun x => by simp only [R1,RR]; /-> ⊢ (↑j * (rr c x ^ (j - 1) * rexp (-κ * rr c x)) + -κ * (rr c x ^ j * rexp (-κ * rr c x))) * uu c k x = ↑j * rr c x ^ (j - 1) * uu c k x * rexp (-κ * rr c x) + rr c x ^ j * (rexp (-κ * rr c x) * (-κ * uu c k x)) -/ ring
variable {κ} (hκ : 0 < κ)
include hκ
lemma RR_rd (j) : RD (RR c κ j) := (RD.ex hκ c).ml (by fun_prop)
lemma R1_rd (j) : RD (R1 c κ j) := ((RR_rd c hκ _).ml (.const _)).add ((RR_rd c hκ _).ml (.const _))
def MM (i : (Fin 3 → ℕ) × ℕ) : HH := ⟨(fun x => PP c i.1 x*RR c κ i.2 x,fun k x => i.1 k*PP c (dn k i.1) x*RR c κ i.2 x+PP c i.1 x*(R1 c κ i.2 x*uu c k x)),
  (RR_rd c hκ _).ml (PP_pb _ _),fun k => ⟨((RR_rd c hκ _).ml (by fun_prop)).add (((R1_rd c hκ _).mr (.u _ _)).ml (PP_pb _ _)),(PP_der c _ k).mul (RR_der c κ _ k)⟩⟩
lemma MM_ (i x) : vl (MM c hκ i) x = PP c i.1 x*RR c κ i.2 x := rfl
def dg (i : (Fin 3 → ℕ) × ℕ) := i.1 0+i.1 1+i.1 2+i.2
lemma MM_eq (a j v) : bD (MM c hκ (a,j)) v = -κ^2*bS (MM c hκ (a,j)) v+ bU c ((2*κ*(dg (a,j)+1)) • MM c hκ (a,j)-
    ((j*(j+1+2*(a 0+a 1+a 2)):ℝ) • MM c hκ (a,j-1)+∑ k, (a k*dn k a k:ℝ) • MM c hκ (dn k (dn k a),j+1))) v := by
  have p0 := fun j => (RR_rd c hκ j).pb; have p1 := fun j => (R1_rd c hκ j).pb
  --> p0 : ∀ (j : ℕ), PB (RR c κ j);  p1 : ∀ (j : ℕ), PB (R1 c κ j)
  let g k x := a k*dn k a k*PP c (dn k (dn k a)) x*RR c κ j x+2*a k*PP c (dn k a) x*R1 c κ j x*uu c k x+PP c a x*(j*R1 c κ (j-1) x-κ*R1 c κ j x)*uu c k x^2
  let f k x := PP c a x*R1 c κ j x*(1-uu c k x^2)
  have pg : ∀ k, PB (g k) := fun k => by unfold g; /-> k : Fin 3  ⊢ PB fun x => ↑(a k) * ↑(dn k a k) * PP c (dn k (dn k a)) x * RR c κ j x + 2 * ↑(a k) * PP c (dn k a) x * R1 c κ j x * uu c k x + PP c a x * (↑j * R1 c κ (j - 1) x - κ * R1 c κ j x) * uu c k x ^ 2 -/ fun_prop
  have pf : ∀ k, PB (f k) := fun k => by unfold f; /-> k : Fin 3  ⊢ PB fun x => PP c a x * R1 c κ j x * (1 - uu c k x ^ 2) -/ fun_prop
  rw [ibp _ v (fun k x => g k x+f k x/rr c x) (fun k =>
    ((((PP_der c _ k).cm _).mul (RR_der c κ _ k)).add ((PP_der c _ k).mul ((((RR_der c κ _ k).cm _).add ((RR_der c κ _ k).cm _)).mul (Der.u c)))).eq fun x => by simp only [g,f,R1]; /-> k : Fin 3;  x : Space  ⊢ (long) -/ ring)
    (fun k => (pg k).1.add ((pf k).1.div (by fun_prop))) (fun k => (((vl_rd v).ml (pg k)).int.add (((vl_rd v).ml (pf k)).intr c)).congr (.of_forall fun x => by simp; /-> k : Fin 3;  x : Space  ⊢ g k x * vl v x + f k x * vl v x / rr c x = (g k x + f k x / rr c x) * vl v x -/ ring))]
  --> ⊢ -∫ (x : Space), (∑ k, (g k x + f k x / rr c x)) * vl v x = …
  rw [bS_,bU_,← integral_const_mul,← integral_add ((vv _ _).int.const_mul _) ((vv _ _).intr c),← integral_neg]
  --> ⊢ ∫ (a : Space), -((∑ k, (g k a + f k a / rr c a)) * vl v a) = ∫ (a_1 : Space), -κ ^ 2 * (vl (MM c hκ (a, j)) a_1 * vl v a_1) + vl … a_1 * vl v a_1 / rr c a_1
  apply integral_congr_ae
  --> ⊢ (fun a => …) =ᵐ[volume] fun a_1 => …
  filter_upwards [rr_ae c] with x h
  --> x : Space;  h : rr c x ≠ 0
  --> ⊢ -((∑ k, (g k x + f k x / rr c x)) * vl v x) = -κ ^ 2 * (vl (MM c hκ (a, j)) x * vl v x) + vl … x * vl v x / rr c x
  have e1 : ∀ k, a k*PP c (dn k a) x*uu c k x = a k*PP c a x/rr c x := fun k => by rw [← PP_eu c a k,uu]; /-> k : Fin 3  ⊢ ↑(a k) * PP c (dn k a) x * (yy c k x / rr c x) = ↑(a k) * PP c (dn k a) x * yy c k x / rr c x -/ ring
  have e2 : uu c 0 x^2+uu c 1 x^2+uu c 2 x^2 = 1 := by simp only [uu]; field_simp; /-> ⊢ yy c 0 x ^ 2 + yy c 1 x ^ 2 + yy c 2 x ^ 2 = rr c x ^ 2 -/ rw [rr_sq]
  have : ∑ k, (g k x+f k x/rr c x) = (∑ k, a k*dn k a k*PP c (dn k (dn k a)) x)*RR c κ j x+PP c a x*(j*R1 c κ (j-1) x-κ*R1 c κ j x+2*(a 0+a 1+a 2+1)*R1 c κ j x/rr c x) := by
    simp only [Fin.sum_univ_three,g,f]
    linear_combination 2*R1 c κ j x*(e1 0+e1 1+e1 2)+PP c a x*(j*R1 c κ (j-1) x-κ*R1 c κ j x-R1 c κ j x/rr c x)*e2
  rw [this]
  --> ⊢ -(((∑ k, ↑(a k) * ↑(dn k a k) * PP c (dn k (dn k a)) x) * RR c κ j x + PP c a x * (↑j * R1 c κ (j - 1) x - κ * R1 c κ j x + 2 * (↑(a 0) + ↑(a 1) + ↑(a 2) + 1) * R1 c κ j x / rr c x)) * vl v x) = …
  simp only [Fin.sum_univ_three,map_add,map_sub,map_smul,Pi.add_apply,Pi.sub_apply,Pi.smul_apply,smul_eq_mul,MM_,R1,RR,dg]
  rcases j with _|_|j <;> simp only [Nat.add_sub_cancel,Nat.zero_sub] <;> push_cast <;> field_simp <;> ring
omit hκ in
lemma PP_up (a k x) : PP c (a+Pi.single k 1) x = PP c a x*yy c k x := by fin_cases k <;> simp [PP] <;> ring
omit hκ in
lemma ml2 {f} (h : RD f) : MemLp (fun x => f x/√(rr c x)) 2 := by
  rw [memLp_two_iff_integrable_sq (h.1.div (by fun_prop)).aestronglyMeasurable (f := fun x => f x/√(rr c x))]
  --> ⊢ Integrable (fun x => (f x / √(rr c x)) ^ 2) volume
  simp only [div_pow,sq_sqrt (rr0 _ _)]; /-> ⊢ Integrable (fun x => f x ^ 2 / rr c x) volume -/ simpa only [sq] using (h.mr h.pb).intr c
def toL : HH →ₗ[ℝ] Lp ℝ 2 (volume : Measure Space) where
  toFun u := (ml2 c (vl_rd u)).toLp _
  map_add' u v := by rw [← MemLp.toLp_add]; congr 1; ext x; /-> x : Space  ⊢ vl (u + v) x / √(rr c x) = ((fun x => vl u x / √(rr c x)) + fun x => vl v x / √(rr c x)) x -/ simp [add_div]
  map_smul' a v := by rw [← MemLp.toLp_const_smul]; congr 1; ext x; /-> x : Space  ⊢ vl (a • v) x / √(rr c x) = ((RingHom.id ℝ) a • fun x => vl v x / √(rr c x)) x -/ simp [mul_div_assoc]
omit hκ in
lemma toL_ae (u) : toL c u =ᵐ[volume] fun x => vl u x/√(rr c x) := (ml2 c (vl_rd u)).coeFn_toLp
lemma hyd_dense : Dense (toL c '' Submodule.span ℝ (Set.range (MM c hκ))) := by
  rw [← Submodule.map_coe,Submodule.dense_iff_topologicalClosure_eq_top,Submodule.topologicalClosure_eq_top_iff,Submodule.eq_bot_iff]
  --> ⊢ ∀ x ∈ (Submodule.map (toL c) (Submodule.span ℝ (Set.range (MM c hκ))))ᗮ, x = 0
  intro g hg
  --> g : ↥(Lp ℝ 2 volume);  hg : g ∈ (Submodule.map (toL c) (Submodule.span ℝ (Set.range (MM c hκ))))ᗮ
  --> ⊢ g = 0
  have m := (Lp.stronglyMeasurable g).measurable
  --> m : Measurable ↑↑g
  have := moments c (fun x => g x*(exp (-κ*rr c x)/√(rr c x))) (by fun_prop) (half_pos hκ)
    (((Lp.memLp g).integrable_mul (ml2 c (RD.ex (half_pos hκ) c))).congr (.of_forall fun x => by
      --> x : Space
      --> ⊢ (↑↑g * fun x => rexp (-(κ / 2) * rr c x) / √(rr c x)) x = (fun x => ↑↑g x * (rexp (-κ * rr c x) / √(rr c x)) * rexp (κ / 2 * rr c x)) x
      simp only [Pi.mul_apply]; rw [mul_assoc,div_mul_eq_mul_div (exp _),← exp_add]; congr 3; ring)) (fun t n => by
    --> t : Space;  n : ℕ  ⊢ ∫ (x : Space), ↑↑g x * (rexp (-κ * rr c x) / √(rr c x)) * inner ℝ x t ^ n = 0
    have : ∀ a, ∃ u ∈ Submodule.span ℝ (Set.range (MM c hκ)), ∀ x, vl u x = PP c a x*exp (-κ*rr c x)*inner ℝ x t^n := by
      induction n with
      --> ⊢ ∀ (a : Fin 3 → ℕ), ∃ u ∈ …, ∀ (x : Space), vl u x = PP c a x * rexp (-κ * rr c x) * inner ℝ x t ^ 0
      | zero => exact fun a => ⟨_,Submodule.subset_span ⟨(a,0),rfl⟩,by simp [MM_,RR]⟩
      | succ n ih =>
        --> ih : ∀ (a : Fin 3 → ℕ), ∃ u ∈ Submodule.span ℝ (Set.range (MM c hκ)), ∀ (x : Space), vl u x = PP c a x * rexp (-κ * rr c x) * inner ℝ x t ^ n
        --> ⊢ ∀ (a : Fin 3 → ℕ), ∃ u ∈ …, ∀ (x : Space), vl u x = PP c a x * rexp (-κ * rr c x) * inner ℝ x t ^ (n + 1)
        choose u p q using ih
        --> u : (Fin 3 → ℕ) → HH;  p : ∀ (a : Fin 3 → ℕ), u a ∈ Submodule.span ℝ (Set.range (MM c hκ))
        --> q : ∀ (a : Fin 3 → ℕ) (x : Space), vl (u a) x = PP c a x * rexp (-κ * rr c x) * inner ℝ x t ^ n
        refine fun a => ⟨∑ k, t k • (u (a+Pi.single k 1)+c k • u a),sum_mem fun k _ => Submodule.smul_mem _ _ (add_mem (p _) (Submodule.smul_mem _ _ (p _))),fun x => ?_⟩
        --> a : Fin 3 → ℕ;  x : Space  ⊢ vl (∑ k, t.ofLp k • (u (a + Pi.single k 1) + c.ofLp k • u a)) x = …
        simp [q,PP_up,Fin.sum_univ_three,yy,PiLp.inner_apply]; ring
    obtain ⟨u,p,q⟩ := this 0
    --> u : HH;  p : u ∈ Submodule.span ℝ (Set.range (MM c hκ))
    --> q : ∀ (x : Space), vl u x = PP c 0 x * rexp (-κ * rr c x) * inner ℝ x t ^ n
    rw [← hg _ ⟨u,p,rfl⟩,L2.inner_def]
    --> ⊢ … = ∫ (a : Space), inner ℝ (↑↑((toL c) u) a) (↑↑g a)
    apply integral_congr_ae
    --> ⊢ (fun a => ↑↑g a * (rexp (-κ * rr c a) / √(rr c a)) * inner ℝ a t ^ n) =ᵐ[volume] fun a => inner ℝ (↑↑((toL c) u) a) (↑↑g a)
    filter_upwards [toL_ae c u] with x h
    --> x : Space;  h : ↑↑((toL c) u) x = vl u x / √(rr c x)
    --> ⊢ ↑↑g x * (rexp (-κ * rr c x) / √(rr c x)) * inner ℝ x t ^ n = inner ℝ (↑↑((toL c) u) x) (↑↑g x)
    simp [h,q,PP]; /-> ⊢ ↑↑g x * (rexp (-(κ * rr c x)) / √(rr c x)) * inner ℝ x t ^ n = ↑↑g x * (rexp (-(κ * rr c x)) * inner ℝ x t ^ n / √(rr c x)) -/ ring)
  --> this : ∀ᵐ (x : Space), ↑↑g x * (rexp (-κ * rr c x) / √(rr c x)) = 0
  rw [Lp.eq_zero_iff_ae_eq_zero]
  --> ⊢ ↑↑g =ᵐ[volume] 0
  filter_upwards [this,rr_ae c] with x a b
  --> x : Space;  a : ↑↑g x * (rexp (-κ * rr c x) / √(rr c x)) = 0;  b : rr c x ≠ 0  ⊢ ↑↑g x = 0 x
  simpa [sqrt_eq_zero (rr0 c x),b] using a
lemma hyd (n : ℕ) (ψ : HH) (o : ∀ i, dg i < n → bU c (MM c hκ i) ψ = 0) : 2*κ*(n+1)*bU c ψ ψ ≤ bD ψ ψ+κ^2*bS ψ ψ := by
  have L := ladder (bD+κ^2 • bS) (bU c) (fun u v => by simp [bDs u,bSs u]) (bUs c) (fun u => add_nonneg (bDp u) (mul_nonneg (sq_nonneg _) (bSp u))) (bUp c)
    (MM c hκ) dg (fun n => 2*κ*(n+1)) (fun i j h => by dsimp only; gcongr) (fun n => by positivity) (by
      --> ⊢ ∀ (i : (Fin 3 → ℕ) × ℕ), ∃ v ∈ Submodule.span ℝ (MM c hκ '' {j | dg j < dg i}), (bD + κ ^ 2 • bS) (MM c hκ i) = (2 * κ * (↑(dg i) + 1)) • (bU c) (MM c hκ i) + (bU c) v
      rintro ⟨a,j⟩
      --> a : Fin 3 → ℕ;  j : ℕ
      --> ⊢ ∃ v ∈ Submodule.span ℝ (MM c hκ '' {j_1 | dg j_1 < dg (a, j)}), (bD + κ ^ 2 • bS) (MM c hκ (a, j)) = (2 * κ * (↑(dg (a, j)) + 1)) • (bU c) (MM c hκ (a, j)) + (bU c) v
      have s : ∀ (r : ℝ) i, (r ≠ 0 → dg i < dg (a,j)) → r • MM c hκ i ∈ Submodule.span ℝ (MM c hκ '' {i | dg i < dg (a,j)}) := fun r i h => by
        --> r : ℝ;  i : (Fin 3 → ℕ) × ℕ;  h : r ≠ 0 → dg i < dg (a, j)
        --> ⊢ r • MM c hκ i ∈ Submodule.span ℝ (MM c hκ '' {i | dg i < dg (a, j)})
        by_cases e : r = 0
        --> e : r = 0
        · simp [e]
        --> e : ¬r = 0
        · exact Submodule.smul_mem _ _ (Submodule.subset_span ⟨i,h e,rfl⟩)
      refine ⟨-((j*(j+1+2*(a 0+a 1+a 2)):ℝ) • MM c hκ (a,j-1)+∑ k, (a k*dn k a k:ℝ) • MM c hκ (dn k (dn k a),j+1)),neg_mem (add_mem (s _ _ ?_) (sum_mem fun k _ => s _ _ ?_)),?_⟩
      --> ⊢ ↑j * (↑j + 1 + 2 * (↑(a 0) + ↑(a 1) + ↑(a 2))) ≠ 0 → dg (a, j - 1) < dg (a, j)
      · simp [dg]; /-> ⊢ ¬j = 0 → ¬↑j + 1 + 2 * (↑(a 0) + ↑(a 1) + ↑(a 2)) = 0 → 0 < j -/ omega
      --> k : Fin 3;  x✝ : k ∈ univ  ⊢ ↑(a k) * ↑(dn k a k) ≠ 0 → dg (dn k (dn k a), j + 1) < dg (a, j)
      · fin_cases k <;> simp [dg,dn] <;> omega
      --> ⊢ (bD + κ ^ 2 • bS) (MM c hκ (a, j)) = … + (bU c) (-((↑j * (↑j + 1 + 2 * (↑(a 0) + ↑(a 1) + ↑(a 2)))) • MM c hκ (a, j - 1) + ∑ k, (↑(a k) * ↑(dn k a k)) • MM c hκ (dn k (dn k a), j + 1)))
      · ext v; simp [MM_eq]; ring) n ψ o
  --> L : ∀ φ ∈ Submodule.span ℝ (Set.range (MM c hκ)), 2 * κ * (↑n + 1) * (2 * ((bU c) φ) ψ - ((bU c) φ) φ) ≤ ((bD + κ ^ 2 • bS) ψ) ψ
  have e : ∀ u v, inner ℝ (toL c u) (toL c v) = bU c u v := fun u v => by
    --> u v : HH  ⊢ inner ℝ ((toL c) u) ((toL c) v) = ((bU c) u) v
    apply integral_congr_ae
    --> ⊢ (fun a => inner ℝ (↑↑((toL c) u) a) (↑↑((toL c) v) a)) =ᵐ[volume] (fun u v x => vl u x * vl v x / rr c x) u v
    filter_upwards [toL_ae c u,toL_ae c v] with x a b
    --> x : Space;  a : ↑↑((toL c) u) x = vl u x / √(rr c x);  b : ↑↑((toL c) v) x = vl v x / √(rr c x)
    --> ⊢ inner ℝ (↑↑((toL c) u) x) (↑↑((toL c) v) x) = vl u x * vl v x / rr c x
    simp [a,b,div_mul_div_comm,mul_self_sqrt (rr0 c x),mul_comm]
  have := (hyd_dense c hκ).induction (P := fun z => 2*κ*(n+1)*(2*inner ℝ z (toL c ψ)-inner ℝ z z) ≤ bD ψ ψ+κ^2*bS ψ ψ)
    (by rintro _ ⟨u,h,rfl⟩; rw [e,e]; exact L u h) (isClosed_le (by fun_prop) continuous_const) (toL c ψ)
  --> this : 2 * κ * (↑n + 1) * (2 * inner ℝ ((toL c) ψ) ((toL c) ψ) - inner ℝ ((toL c) ψ) ((toL c) ψ)) ≤ (bD ψ) ψ + κ ^ 2 * (bS ψ) ψ
  simp only [e] at this; /-> this : 2 * κ * (↑n + 1) * (2 * ((bU c) ψ) ψ - ((bU c) ψ) ψ) ≤ (bD ψ) ψ + κ ^ 2 * (bS ψ) ψ -/ linarith
def hq (κ : ℝ) : BF := (1/(12*κ)) • bD+(κ/12) • bS-bU c
omit hκ in
lemma hqs (u v) : hq c κ u v = hq c κ v u := by simp [hq,bDs u,bSs u,bUs c u]
lemma lehmann (X : ℕ → HH) (h : ∀ v : ℕ → ℝ, hq c κ (∑ i ∈ range 55, v i • X i) (∑ i ∈ range 55, v i • X i) ≤ -∑ i ∈ range 55, v i^2) (e : HH) :
    0 ≤ hq c κ e e+∑ i ∈ range 55, hq c κ (X i) e^2 := by
  obtain ⟨s,s1,s2⟩ : ∃ s : Finset ((Fin 3 → ℕ) × ℕ), s.card = 55 ∧ ∀ i, dg i < 5 → i.2 < 2 → i ∈ s := by
    refine ⟨(Fintype.piFinset (fun _ => range 5) ×ˢ range 2).filter (dg · < 5),by decide +kernel,fun i a b => ?_⟩
    --> i : (Fin 3 → ℕ) × ℕ;  a : dg i < 5;  b : i.2 < 2
    --> ⊢ i ∈ {x ∈ (Fintype.piFinset fun x => range 5) ×ˢ range 2 | dg x < 5}
    simp only [mem_filter,mem_product,Fintype.mem_piFinset,mem_range]; refine ⟨⟨fun k => ?_,b⟩,a⟩; unfold dg at a; /-> a : i.1 0 + i.1 1 + i.1 2 + i.2 < 5;  k : Fin 3  ⊢ i.1 k < 5 -/ fin_cases k <;> simp <;> omega
  let L : HH →ₗ[ℝ] s → ℝ := LinearMap.pi fun i => bU c (MM c hκ i)
  have k : ∀ u, L u = 0 → 0 ≤ hq c κ u u := fun u hu => by
    --> u : HH;  hu : L u = 0  ⊢ 0 ≤ ((hq c κ) u) u
    have := hyd c hκ 5 u (by
      --> ⊢ ∀ (i : (Fin 3 → ℕ) × ℕ), dg i < 5 → ((bU c) (MM c hκ i)) u = 0
      rintro ⟨a,j⟩
      --> a : Fin 3 → ℕ;  j : ℕ  ⊢ dg (a, j) < 5 → ((bU c) (MM c hκ (a, j))) u = 0
      induction j using Nat.strong_induction_on generalizing a with | _ j ih =>
      --> ih : ∀ m < j, ∀ (a : Fin 3 → ℕ), dg (a, m) < 5 → ((bU c) (MM c hκ (a, m))) u = 0
      intro d
      --> d : dg (a, j) < 5
      by_cases l : j < 2
      --> l : j < 2
      · exact congrFun hu ⟨_,s2 _ d l⟩
      --> l : ¬j < 2
      obtain ⟨j,rfl⟩ := Nat.exists_eq_add_of_le' (not_lt.1 l)
      --> ih : ∀ m < j + 2, ∀ (a : Fin 3 → ℕ), dg (a, m) < 5 → ((bU c) (MM c hκ (a, m))) u = 0
      --> d : dg (a, j + 2) < 5;  l : ¬j + 2 < 2  ⊢ ((bU c) (MM c hκ (a, j + 2))) u = 0
      have : vl (MM c hκ (a,j+2)) = vl (∑ k, MM c hκ (a+Pi.single k 1+Pi.single k 1,j)) := by
        ext x; simp [MM_,PP_up,Fin.sum_univ_three,RR,pow_add,rr_sq]; /-> x : Space  ⊢ PP c a x * (rr c x ^ j * (yy c 0 x ^ 2 + yy c 1 x ^ 2 + yy c 2 x ^ 2) * rexp (-(κ * rr c x))) = PP c a x * yy c 0 x * yy c 0 x * (rr c x ^ j * rexp (-(κ * rr c x))) + PP c a x * yy c 1 x * yy c 1 x * (rr c x ^ j * rexp (-(κ * rr c x))) + PP c a x * yy c 2 x * yy c 2 x * (rr c x ^ j * rexp (-(κ * rr c x))) -/ ring
      rw [bU_,this,← bU_,map_sum,LinearMap.sum_apply]
      --> ⊢ ∑ d, ((bU c) (MM c hκ (a + Pi.single d 1 + Pi.single d 1, j))) u = 0
      exact sum_eq_zero fun k _ => ih j (by omega) _ (by fin_cases k <;> simp [dg] at d ⊢ <;> omega))
    --> this : 2 * κ * (↑5 + 1) * ((bU c) u) u ≤ (bD u) u + κ ^ 2 * (bS u) u
    simp [hq]; field_simp; push_cast at this; /-> this : 2 * κ * (5 + 1) * ((bU c) u) u ≤ (bD u) u + κ ^ 2 * (bS u) u  ⊢ ((bU c) u) u * κ * 12 ≤ (bD u) u + κ ^ 2 * (bS u) u -/ linarith
  let Y := Fintype.linearCombination ℝ fun i : Fin 55 => X i
  have h2 : ∀ v, hq c κ (Y v) (Y v) ≤ -∑ i, v i^2 := fun v => by
    --> v : Fin 55 → ℝ  ⊢ ((hq c κ) (Y v)) (Y v) ≤ -∑ i, v i ^ 2
    simpa only [sum_range,Fin.is_lt,dite_true,Y,Fintype.linearCombination_apply] using h fun i => if h : i < 55 then v ⟨i,h⟩ else 0
  obtain ⟨v,hv⟩ := (LinearMap.injective_iff_surjective_of_finrank_eq_finrank (f := L ∘ₗ Y) (by simp [s1])).1 ((injective_iff_map_eq_zero _).2 fun v hv => by
    --> v : Fin 55 → ℝ;  hv : (L ∘ₗ Y) v = 0  ⊢ v = 0
    have := k _ hv; have := h2 v
    --> this✝ : 0 ≤ ((hq c κ) (Y v)) (Y v);  this : ((hq c κ) (Y v)) (Y v) ≤ -∑ i, v i ^ 2
    ext i; have := single_le_sum (f := fun i => v i^2) (fun _ _ => sq_nonneg _) (mem_univ i)
    --> i : Fin 55;  this : v i ^ 2 ≤ ∑ x, v x ^ 2  ⊢ v i = 0 i
    simp; nlinarith) (L e)
  --> v : Fin 55 → ℝ;  hv : (L ∘ₗ Y) v = L e
  have a := k (e-Y v) (by simp [← hv])
  --> a : 0 ≤ ((hq c κ) (e - Y v)) (e - Y v)
  have b : hq c κ (Y v) e = ∑ i, v i*hq c κ (X i) e := by simp [Y,Fintype.linearCombination_apply]
  have d : 0 ≤ ∑ i, (v i+hq c κ (X i) e)^2 := by positivity
  simp only [add_sq,sum_add_distrib,mul_assoc,← mul_sum] at d
  --> d : 0 ≤ ∑ x, v x ^ 2 + 2 * ∑ i, v i * ((hq c κ) (X ↑i)) e + ∑ x, ((hq c κ) (X ↑x)) e ^ 2
  simp only [map_sub,LinearMap.sub_apply,hqs c e (Y v)] at a
  --> a : 0 ≤ ((hq c κ) e) e - ((hq c κ) (Y v)) e - (((hq c κ) (Y v)) e - ((hq c κ) (Y v)) (Y v))
  rw [sum_range]; /-> ⊢ 0 ≤ ((hq c κ) e) e + ∑ i, ((hq c κ) (X ↑i)) e ^ 2 -/ linarith [h2 v]
end
end
end

section
open MeasureTheory Real Finset Filter Topology
noncomputable section
def F0 (x : ℝ) : ℝ := ∫ t in (0:ℝ)..1, exp (-x*t^2)
def gs (a : ℝ) (c x : Space) := exp (-a*rr c x^2)
def vol (a : ℝ) := π/a*√(π/a)
def mid (a b : ℝ) (A B : Space) : Space := (a+b)⁻¹ • (a • A+b • B)
def ov (a b : ℝ) (A B : Space) := gs (a*b/(a+b)) A B*vol (a+b)
def kU (a d : ℝ) := 2*a/π*F0 (a*d)*√(π/a)
def kR (a d : ℝ) := (exp (-(a*d))+(1+2*(a*d))*F0 (a*d))*√(π/a)/π
lemma rrs (a b) : rr a b = rr b a := norm_sub_rev _ _
@[fun_prop] lemma gs_c (a c) : Continuous (gs a c) := by unfold gs; fun_prop
lemma gs0 (a c x) : 0 < gs a c x := exp_pos _
lemma gs1 {a} (h : 0 ≤ a) (c x) : gs a c x ≤ 1 := exp_le_one_iff.2 (by nlinarith [sq_nonneg (rr c x)])
lemma gs_der (a c k) : Der k (gs a c) fun x => -2*a*yy c k x*gs a c x := ((Der.r2 c).cm _).ex.eq fun x => by unfold gs; /-> ⊢ -2 * a * yy c k x * rexp (-a * rr c x ^ 2) = rexp (-a * rr c x ^ 2) * (-a * (2 * yy c k x)) -/ ring
lemma ftc {f g : ℝ → ℝ} (h : Differentiable ℝ f) (e : ∀ t, deriv f t = g t) (c : Continuous g) : ∫ t in (0:ℝ)..1, g t = f 1-f 0 :=
  intervalIntegral.integral_deriv_eq_sub' f (funext e) (fun x _ => h x) c.continuousOn
section
variable {a b : ℝ} (ha : 0 < a) (hb : 0 < b) (A B : Space)
lemma gs_mul (h : 0 < a+b) (x) : gs a A x*gs b B x = gs (a*b/(a+b)) A B*gs (a+b) (mid a b A B) x := by
  simp only [gs,← exp_add]; congr 1; simp [rr_sq,yy,mid]; field_simp; ring
include ha
lemma gs_rd : RD (gs a A) := by
  refine ⟨by fun_prop,fun n => ?_⟩
  --> n : ℕ  ⊢ ∃ C, ∀ (x : Space), |gs a A x| * (1 + ‖x‖) ^ n ≤ C
  obtain ⟨C,h⟩ := ((RD.ex ha A).ml (.const (exp a))).2 n
  --> C : ℝ;  h : ∀ (x : Space), |(fun x => rexp a * rexp (-a * rr A x)) x| * (1 + ‖x‖) ^ n ≤ C
  refine ⟨C,fun x => le_trans ?_ (h x)⟩
  --> x : Space  ⊢ |gs a A x| * (1 + ‖x‖) ^ n ≤ |(fun x => rexp a * rexp (-a * rr A x)) x| * (1 + ‖x‖) ^ n
  simp only [gs,← exp_add,abs_exp]; gcongr exp ?_ * _
  --> ⊢ -a * rr A x ^ 2 ≤ a + -a * rr A x
  nlinarith [mul_nonneg ha.le (sq_nonneg (rr A x-1/2))]
lemma gs_int : ∫ x, gs a A x = vol a := by
  refine (integral_sub_right_eq_self (fun x : Space => exp (-a*‖x‖^2)) A).trans ?_
  --> ⊢ ∫ (x : Space), rexp (-a * ‖x‖ ^ 2) ∂volume = vol a
  rw [GaussianFourier.integral_rexp_neg_mul_sq_norm ha,vol,sqrt_eq_rpow,← rpow_one_add' (by positivity) (by norm_num)]; /-> ⊢ (π / a) ^ (↑(Module.finrank ℝ Space) / 2) = (π / a) ^ (1 + 1 / 2) -/ norm_num
lemma gs_mom (B C k) : ∫ x, yy B k x*yy C k x*gs a A x = (1/(2*a)+yy B k A*yy C k A)*vol a := by
  have g := gs_rd ha A
  --> g : RD (gs a A)
  have r := (g.ml (f := fun x => yy B k x*yy C k x) (by fun_prop))
  --> r : RD fun x => yy B k x * yy C k x * gs a A x
  have s := g.ml (.const (-(1/(2*a)+yy B k A*yy C k A)))
  --> s : RD fun x => -(1 / (2 * a) + yy B k A * yy C k A) * gs a A x
  have := Der.int (k := k) (((((Der.y B k).add (Der.const (yy C k A))).cm (-1/(2*a))).mul (gs_der a A k)).eq fun x => by simp [yy]; field_simp; ring) (g.ml (by fun_prop)).int (r.add s).int (r.add s).1
  --> this : ∫ (x : Space), yy B k x * yy C k x * gs a A x + -(1 / (2 * a) + yy B k A * yy C k A) * gs a A x = 0
  rw [integral_add r.int s.int,integral_const_mul,gs_int ha] at this; /-> this : (∫ (a_1 : Space), yy B k a_1 * yy C k a_1 * gs a A a_1) + -(1 / (2 * a) + yy B k A * yy C k A) * vol a = 0 -/ linarith
lemma gs_moms (B C) : ∫ x, (∑ k, yy B k x*yy C k x)*gs a A x = (3/(2*a)+∑ k, yy B k A*yy C k A)*vol a := by
  simp only [sum_mul]
  --> ⊢ ∫ (x : Space), ∑ i, yy B i x * yy C i x * gs a A x = (3 / (2 * a) + ∑ k, yy B k A * yy C k A) * vol a
  rw [integral_finsetSum _ fun k _ => ((gs_rd ha A).ml (by fun_prop)).int]
  --> ⊢ ∑ i, ∫ (a_1 : Space), yy B i a_1 * yy C i a_1 * gs a A a_1 = (3 / (2 * a) + ∑ k, yy B k A * yy C k A) * vol a
  simp only [gs_mom ha,Fin.sum_univ_three]; /-> ⊢ (1 / (2 * a) + yy B 0 A * yy C 0 A) * vol a + (1 / (2 * a) + yy B 1 A * yy C 1 A) * vol a + (1 / (2 * a) + yy B 2 A * yy C 2 A) * vol a = (3 / (2 * a) + (yy B 0 A * yy C 0 A + yy B 1 A * yy C 1 A + yy B 2 A * yy C 2 A)) * vol a -/ ring
lemma coul {f} (h : RD f) (φ : ℝ → ℝ) (e : ∀ t b, 0 < t → t < 1 → 0 < b → b = a*t^2/(1-t^2) → ∫ x, f x*gs b B x = vol (a+b)*φ t) :
    ∫ x, f x/rr B x = 2*π/a*∫ t in (0:ℝ)..1, φ t := by
  have g : ∀ x, ∫ s in Set.Ioi (0:ℝ), gs (a*s^2) B x = √(π/a)/2/rr B x := fun x => by
    --> x : Space  ⊢ ∫ (s : ℝ) in Set.Ioi 0, gs (a * s ^ 2) B x = √(π / a) / 2 / rr B x
    have := integral_gaussian_Ioi (a*rr B x^2)
    --> this : ∫ (x_1 : ℝ) in Set.Ioi 0, rexp (-(a * rr B x ^ 2) * x_1 ^ 2) = √(π / (a * rr B x ^ 2)) / 2
    rw [← div_div,sqrt_div' _ (sq_nonneg _),sqrt_sq (rr0 _ _),div_right_comm] at this
    --> this : ∫ (x_1 : ℝ) in Set.Ioi 0, rexp (-(a * rr B x ^ 2) * x_1 ^ 2) = √(π / a) / 2 / rr B x
    rw [← this]; congr 1; ext s; unfold gs; /-> s : ℝ  ⊢ rexp (-(a * s ^ 2) * rr B x ^ 2) = rexp (-(a * rr B x ^ 2) * s ^ 2) -/ ring_nf
  have m := h.1
  --> m : Measurable f
  have I : Integrable (Function.uncurry fun x (s : ℝ) => f x*gs (a*s^2) B x) (volume.prod (volume.restrict (Set.Ioi 0))) := by
    rw [integrable_prod_iff (Measurable.aestronglyMeasurable (by unfold Function.uncurry gs; /-> ⊢ Measurable fun a_1 => (fun x s => f x * rexp (-(a * s ^ 2) * rr B x ^ 2)) a_1.1 a_1.2 -/ fun_prop))]
    --> ⊢ (∀ᵐ (x : Space), Integrable (fun y => Function.uncurry (fun x s => f x * gs (a * s ^ 2) B x) (x, y)) (volume.restrict (Set.Ioi 0))) ∧ Integrable (fun x => ∫ (y : ℝ) in Set.Ioi 0, ‖Function.uncurry (fun x s => f x * gs (a * s ^ 2) B x) (x, y)‖) volume
    constructor
    --> ⊢ ∀ᵐ (x : Space), …
    · filter_upwards [rr_ae B] with x hx
      --> x : Space;  hx : rr B x ≠ 0
      exact (Integrable.of_integral_ne_zero (by rw [g x]; positivity)).const_mul (f x)
    --> ⊢ Integrable (fun x => ∫ (y : ℝ) in Set.Ioi 0, ‖Function.uncurry (fun x s => f x * gs (a * s ^ 2) B x) (x, y)‖) volume
    · simp only [Function.uncurry,norm_mul,norm_of_nonneg (gs0 _ _ _).le,integral_const_mul,g]
      --> ⊢ Integrable (fun x => ‖f x‖ * (√(π / a) / 2 / rr B x)) volume
      exact ((h.intr B).norm.const_mul (√(π/a)/2)).congr (.of_forall fun x => by simp only [norm_div,norm_of_nonneg (rr0 _ _)]; /-> x : Space  ⊢ √(π / a) / 2 * (‖f x‖ / rr B x) = ‖f x‖ * (√(π / a) / 2 / rr B x) -/ ring)
  have E := integral_integral_swap I
  --> E : ∫ (x : Space), ∫ (y : ℝ) in Set.Ioi 0, f x * gs (a * y ^ 2) B x = ∫ (y : ℝ) in Set.Ioi 0, ∫ (x : Space), f x * gs (a * y ^ 2) B x
  simp only [integral_const_mul,g,← mul_div_assoc _ _ (rr _ _),mul_div_right_comm _ _ (rr _ _),integral_mul_const] at E
  --> E : (∫ (a : Space), f a / rr B a) * (√(π / a) / 2) = …
  have p : ∀ t ∈ Set.Ioo (0:ℝ) 1, 0 < 1-t^2 := fun t h => by nlinarith [h.1,h.2]
  have im : (fun t => t/√(1-t^2)) '' Set.Ioo (0:ℝ) 1 = Set.Ioi 0 := by
    ext s; constructor
    --> s : ℝ  ⊢ s ∈ (fun t => t / √(1 - t ^ 2)) '' Set.Ioo 0 1 → s ∈ Set.Ioi 0
    · rintro ⟨t,h,rfl⟩; /-> t : ℝ;  h : t ∈ Set.Ioo 0 1  ⊢ (fun t => t / √(1 - t ^ 2)) t ∈ Set.Ioi 0 -/ exact div_pos h.1 (sqrt_pos.2 (p t h))
    --> s : ℝ  ⊢ s ∈ Set.Ioi 0 → s ∈ (fun t => t / √(1 - t ^ 2)) '' Set.Ioo 0 1
    · intro (h : 0 < s)
      --> h : 0 < s
      refine ⟨sin (arctan s),⟨by simpa,?_⟩,?_⟩
      --> ⊢ sin (arctan s) < 1
      · nlinarith [sin_sq_add_cos_sq (arctan s),cos_arctan_pos s]
      --> ⊢ (fun t => t / √(1 - t ^ 2)) (sin (arctan s)) = s
      · simp only [← cos_sq',sqrt_sq (cos_arctan_pos s).le,← tan_eq_sin_div_cos,tan_arctan]
  rw [← im,integral_image_eq_integral_abs_deriv_smul measurableSet_Ioo (f' := fun t => 1/((1-t^2)*√(1-t^2))),
    setIntegral_congr_fun (g := fun t => vol a*φ t) measurableSet_Ioo,integral_const_mul,← integral_Ioc_eq_integral_Ioo,← intervalIntegral.integral_of_le zero_le_one] at E
  --> E : (∫ (a : Space), f a / rr B a) * (√(π / a) / 2) = vol a * ∫ (x : ℝ) in 0..1, φ x
  · apply mul_right_cancel₀ (b := √(π/a)/2) (by positivity); rw [E,vol]; /-> ⊢ π / a * √(π / a) * ∫ (x : ℝ) in 0..1, φ x = (2 * π / a * ∫ (t : ℝ) in 0..1, φ t) * (√(π / a) / 2) -/ ring
  --> E : … = ∫ (x : ℝ) in Set.Ioo 0 1, |1 / ((1 - x ^ 2) * √(1 - x ^ 2))| • ∫ (x_1 : Space), f x_1 * gs (a * (x / √(1 - x ^ 2)) ^ 2) B x_1
  --> ⊢ Set.EqOn (fun x => |1 / ((1 - x ^ 2) * √(1 - x ^ 2))| • ∫ (x_1 : Space), f x_1 * gs (a * (x / √(1 - x ^ 2)) ^ 2) B x_1) (fun t => vol a * φ t) (Set.Ioo 0 1)
  · intro t h
    --> t : ℝ;  h : t ∈ Set.Ioo 0 1  ⊢ … t = (fun t => vol a * φ t) t
    have q := p t h; have := h.1
    --> q : 0 < 1 - t ^ 2;  this : 0 < t
    dsimp only
    --> ⊢ |1 / ((1 - t ^ 2) * √(1 - t ^ 2))| • ∫ (x : Space), f x * gs (a * (t / √(1 - t ^ 2)) ^ 2) B x = vol a * φ t
    rw [div_pow,sq_sqrt q.le,e t _ h.1 h.2 (by positivity) (by ring),abs_of_pos (by positivity),vol,
      show π/(a+a*(t^2/(1-t^2))) = π/a*(1-t^2) by field_simp; ring,sqrt_mul' _ q.le,vol,smul_eq_mul]; /-> ⊢ 1 / ((1 - t ^ 2) * √(1 - t ^ 2)) * (π / a * (1 - t ^ 2) * (√(π / a) * √(1 - t ^ 2)) * φ t) = π / a * √(π / a) * φ t -/ field_simp
  --> E : … = ∫ (y : ℝ) in (fun t => t / √(1 - t ^ 2)) '' Set.Ioo 0 1, …
  --> ⊢ ∀ x ∈ Set.Ioo 0 1, HasDerivWithinAt (fun t => t / √(1 - t ^ 2)) (1 / ((1 - x ^ 2) * √(1 - x ^ 2))) (Set.Ioo 0 1) x
  · intro t h
    --> t : ℝ;  h : t ∈ Set.Ioo 0 1
    --> ⊢ HasDerivWithinAt (fun t => t / √(1 - t ^ 2)) (1 / ((1 - t ^ 2) * √(1 - t ^ 2))) (Set.Ioo 0 1) t
    have q := p t h
    --> q : 0 < 1 - t ^ 2
    refine (((hasDerivAt_id' t).div (((hasDerivAt_pow 2 t).const_sub 1).sqrt q.ne') (by positivity)).congr_deriv ?_).hasDerivWithinAt
    --> ⊢ (1 * √(1 - t ^ 2) - t * (-(↑2 * t ^ (2 - 1)) / (2 * √(1 - t ^ 2)))) / √(1 - t ^ 2) ^ 2 = 1 / ((1 - t ^ 2) * √(1 - t ^ 2))
    norm_num; field_simp; rw [sq_sqrt q.le]; /-> ⊢ (1 - t ^ 2) * (1 - t ^ 2 - -t ^ 2) = 1 - t ^ 2 -/ ring
  --> E : … = ∫ (y : ℝ) in (fun t => t / √(1 - t ^ 2)) '' Set.Ioo 0 1, …
  --> ⊢ Set.InjOn (fun t => t / √(1 - t ^ 2)) (Set.Ioo 0 1)
  · apply StrictMonoOn.injOn; intro s hs t ht l
    --> s : ℝ;  hs : s ∈ Set.Ioo 0 1;  t : ℝ;  ht : t ∈ Set.Ioo 0 1;  l : s < t
    --> ⊢ (fun t => t / √(1 - t ^ 2)) s < (fun t => t / √(1 - t ^ 2)) t
    have := p t ht; have := hs.1; have := ht.1
    --> this✝¹ : 0 < 1 - t ^ 2;  this✝ : 0 < s;  this : 0 < t
    dsimp only; /-> ⊢ s / √(1 - s ^ 2) < t / √(1 - t ^ 2) -/ gcongr
lemma vol_s : vol a*√(π/a) = (π/a)^2 := by rw [vol,mul_assoc,mul_self_sqrt (by positivity),sq]
lemma gs_U : ∫ x, gs a A x/rr B x = vol a*kU a (rr A B^2) := by
  rw [coul ha B (gs_rd ha A) fun t => exp (-(a*rr A B^2)*t^2),← F0,kU,mul_left_comm,vol_s ha]
  --> ⊢ 2 * π / a * F0 (a * rr A B ^ 2) = 2 * a / π * F0 (a * rr A B ^ 2) * (π / a) ^ 2
  · field_simp
  --> ⊢ ∀ (t b : ℝ), 0 < t → t < 1 → 0 < b → b = a * t ^ 2 / (1 - t ^ 2) → ∫ (x : Space), gs a A x * gs b B x = vol (a + b) * rexp (-(a * rr A B ^ 2) * t ^ 2)
  intro t b _ _ hb e
  --> t b : ℝ;  a✝¹ : 0 < t;  a✝ : t < 1;  hb : 0 < b;  e : b = a * t ^ 2 / (1 - t ^ 2)
  have : 0 < 1-t^2 := by nlinarith
  have m : a*b/(a+b) = a*t^2 := by rw [e]; field_simp; /-> ⊢ 1 = 1 - t ^ 2 + t ^ 2 -/ ring
  simp only [gs_mul A B (add_pos ha hb),integral_const_mul,gs_int (add_pos ha hb),m]; unfold gs; /-> ⊢ rexp (-(a * t ^ 2) * rr A B ^ 2) * vol (a + b) = vol (a + b) * rexp (-(a * rr A B ^ 2) * t ^ 2) -/ ring_nf
lemma gs_R : ∫ x, gs a A x*rr B x = vol a*kR a (rr A B^2) := by
  obtain ⟨X,hX⟩ : ∃ X, X = a*rr A B^2 := ⟨_,rfl⟩
  have := coul ha B ((gs_rd ha A).ml ((PB.r B).pow 2)) (fun t => 1/(2*a)*((2-3*t^2-2*X*t*(2*t-t^3))*exp (-X*t^2)+(1+2*X)*exp (-X*t^2))) (by
    --> ⊢ ∀ (t b : ℝ), 0 < t → t < 1 → 0 < b → b = a * t ^ 2 / (1 - t ^ 2) → ∫ (x : Space), rr B x ^ 2 * gs a A x * gs b B x = vol (a + b) * (1 / (2 * a) * ((2 - 3 * t ^ 2 - 2 * X * t * (2 * t - t ^ 3)) * rexp (-X * t ^ 2) + (1 + 2 * X) * rexp (-X * t ^ 2)))
    intro t b _ _ hb e
    --> t b : ℝ;  a✝¹ : 0 < t;  a✝ : t < 1;  hb : 0 < b;  e : b = a * t ^ 2 / (1 - t ^ 2)
    have : 0 < 1-t^2 := by nlinarith
    have m : a*b/(a+b) = a*t^2 := by rw [e]; field_simp; ring
    have n : ∀ x, rr B x^2 = ∑ k, yy B k x*yy B k x := fun x => by rw [rr_sq,Fin.sum_univ_three]; /-> x : Space  ⊢ yy B 0 x ^ 2 + yy B 1 x ^ 2 + yy B 2 x ^ 2 = yy B 0 x * yy B 0 x + yy B 1 x * yy B 1 x + yy B 2 x * yy B 2 x -/ ring
    simp only [mul_assoc (rr _ _^2),gs_mul A B (add_pos ha hb),mul_left_comm (rr _ _^2),integral_const_mul,m]
    --> ⊢ gs (a * t ^ 2) A B * ∫ (a_1 : Space), rr B a_1 ^ 2 * gs (a + b) (mid a b A B) a_1 = …
    simp only [n,gs_moms (add_pos ha hb)]
    --> ⊢ gs (a * t ^ 2) A B * ((3 / (2 * (a + b)) + ∑ k, yy B k (mid a b A B) * yy B k (mid a b A B)) * vol (a + b)) = …
    rw [show gs (a*t^2) A B = exp (-X*t^2) by rw [hX,gs]; /-> ⊢ rexp (-(a * t ^ 2) * rr A B ^ 2) = rexp (-(a * rr A B ^ 2) * t ^ 2) -/ ring_nf]
    --> ⊢ rexp (-X * t ^ 2) * … = …
    generalize exp _ = E; generalize vol _ = V
    --> E V : ℝ  ⊢ E * (… * V) = V * (1 / (2 * a) * (… * E + (1 + 2 * X) * E))
    have : a+b = a/(1-t^2) := by rw [e]; field_simp; /-> ⊢ 1 - t ^ 2 + t ^ 2 = 1 -/ ring
    simp only [mid,this]; simp [hX,rr_sq,yy,Fin.sum_univ_three,e]; field_simp; ring)
  --> this : ∫ (x : Space), rr B x ^ 2 * gs a A x / rr B x = 2 * π / a * ∫ (t : ℝ) in 0..1, 1 / (2 * a) * ((2 - 3 * t ^ 2 - 2 * X * t * (2 * t - t ^ 3)) * rexp (-X * t ^ 2) + (1 + 2 * X) * rexp (-X * t ^ 2))
  rw [intervalIntegral.integral_const_mul,intervalIntegral.integral_add (Continuous.intervalIntegrable (by fun_prop) _ _) (Continuous.intervalIntegrable (by fun_prop) _ _),
    intervalIntegral.integral_const_mul,← F0,ftc (f := fun t => (2*t-t^3)*exp (-X*t^2)) (by fun_prop) (fun t => by simp (disch := fun_prop); ring) (by fun_prop)] at this
  --> this : … = 2 * π / a * (1 / (2 * a) * ((2 * 1 - 1 ^ 3) * rexp (-X * 1 ^ 2) - (2 * 0 - 0 ^ 3) * rexp (-X * 0 ^ 2) + (1 + 2 * X) * F0 X))
  refine Eq.trans ?_ (this.trans ?_)
  --> ⊢ ∫ (x : Space), gs a A x * rr B x = ∫ (x : Space), rr B x ^ 2 * gs a A x / rr B x
  · congr 1; ext x; by_cases h : rr B x = 0; simp [h]; /-> x : Space;  h : ¬rr B x = 0  ⊢ gs a A x * rr B x = rr B x ^ 2 * gs a A x / rr B x -/ field_simp
  --> ⊢ 2 * π / a * (1 / (2 * a) * ((2 * 1 - 1 ^ 3) * rexp (-X * 1 ^ 2) - (2 * 0 - 0 ^ 3) * rexp (-X * 0 ^ 2) + (1 + 2 * X) * F0 X)) = vol a * kR a (rr A B ^ 2)
  · rw [kR,← hX,← mul_div_assoc,mul_left_comm (vol a),vol_s ha]; norm_num; /-> ⊢ 2 * π / a * (a⁻¹ * (1 / 2) * (rexp (-X) + (1 + 2 * X) * F0 X)) = (rexp (-X) + (1 + 2 * X) * F0 X) * (π / a) ^ 2 / π -/ field_simp
include hb
lemma gs_two (f : ℝ → ℝ) (m : Measurable f) (I : ∀ p P, 0 < p → Integrable fun x => gs p P x*f (rr 0 x)) :
    Integrable (fun z : Space × Space => gs a A z.1*gs b B z.2*f ‖z.1-z.2‖) ∧
    ∫ z : Space × Space, gs a A z.1*gs b B z.2*f ‖z.1-z.2‖ = vol (a+b)*∫ x, gs (a*b/(a+b)) (A-B) x*f (rr 0 x) := by
  let F (z : Space × Space) := gs a (A-z.1) z.2*gs b B z.2*f (rr 0 z.1)
  have p := add_pos ha hb
  --> p : 0 < a + b
  have e : ∀ z, ∫ y, gs a (A-z) y*gs b B y = vol (a+b)*gs (a*b/(a+b)) (A-B) z := fun z => by
    --> z : Space  ⊢ ∫ (y : Space), gs a (A - z) y * gs b B y = vol (a + b) * gs (a * b / (a + b)) (A - B) z
    simp only [gs_mul _ _ p,integral_const_mul,gs_int p]; simp only [gs,rr]; /-> ⊢ rexp (-(a * b / (a + b)) * ‖B - (A - z)‖ ^ 2) * vol (a + b) = vol (a + b) * rexp (-(a * b / (a + b)) * ‖z - (A - B)‖ ^ 2) -/ rw [mul_comm,show B-(A-z)=z-(A-B) by abel]
  have i : Integrable F (volume.prod volume) := by
    rw [integrable_prod_iff (Measurable.aestronglyMeasurable (by unfold F gs rr; /-> ⊢ Measurable fun z => rexp (-a * ‖z.2 - (A - z.1)‖ ^ 2) * rexp (-b * ‖z.2 - B‖ ^ 2) * f ‖z.1 - 0‖ -/ fun_prop))]
    --> ⊢ (∀ᵐ (x : Space), Integrable (fun y => F (x, y)) volume) ∧ Integrable (fun x => ∫ (y : Space), ‖F (x, y)‖) volume
    refine ⟨.of_forall fun z => ((gs_rd ha (A-z)).mr (gs_rd hb B).pb).int.mul_const (f (rr 0 z)),?_⟩
    --> ⊢ Integrable (fun x => ∫ (y : Space), ‖F (x, y)‖) volume
    simp only [F,norm_mul,norm_of_nonneg (gs0 _ _ _).le,integral_mul_const,e]
    --> ⊢ Integrable (fun x => vol (a + b) * gs (a * b / (a + b)) (A - B) x * ‖f (rr 0 x)‖) volume
    simpa only [norm_mul,norm_of_nonneg (gs0 _ _ _).le,mul_assoc] using (I (a*b/(a+b)) (A-B) (by positivity)).norm.const_mul (vol (a+b))
  have M := measurePreserving_sub_prod (volume : Measure Space) volume
  --> M : MeasurePreserving (fun z => (z.1 - z.2, z.2)) (volume.prod volume) (volume.prod volume)
  have q : (fun z : Space × Space => gs a A z.1*gs b B z.2*f ‖z.1-z.2‖) = fun z => F (z.1-z.2,z.2) := by
    ext z; simp only [F,gs,rr,sub_zero]; /-> z : Space × Space  ⊢ rexp (-a * ‖z.1 - A‖ ^ 2) * rexp (-b * ‖z.2 - B‖ ^ 2) * f ‖z.1 - z.2‖ = rexp (-a * ‖z.2 - (A - (z.1 - z.2))‖ ^ 2) * rexp (-b * ‖z.2 - B‖ ^ 2) * f ‖z.1 - z.2‖ -/ rw [show z.2-(A-(z.1-z.2))=z.1-A by abel]
  rw [q]; refine ⟨M.integrable_comp_of_integrable i,?_⟩
  --> ⊢ ∫ (z : Space × Space), F (z.1 - z.2, z.2) = …
  rw [Measure.volume_eq_prod,← integral_map M.aemeasurable (by rw [M.map_eq]; exact i.1),M.map_eq,integral_prod _ i]
  --> ⊢ ∫ (x : Space) (y : Space), F (x, y) = vol (a + b) * ∫ (x : Space), gs (a * b / (a + b)) (A - B) x * f (rr 0 x)
  simp only [F,integral_mul_const,e]; /-> ⊢ ∫ (x : Space), vol (a + b) * gs (a * b / (a + b)) (A - B) x * f (rr 0 x) = … -/ simp only [mul_assoc,integral_const_mul]
lemma vol_m : vol (a+b)*vol (a*b/(a+b)) = vol a*vol b := by
  have : π/(a+b)*(π/(a*b/(a+b))) = π/a*(π/b) := by field_simp
  unfold vol; rw [mul_mul_mul_comm,← sqrt_mul (by positivity),this,sqrt_mul (by positivity)]; /-> ⊢ π / a * (π / b) * (√(π / a) * √(π / b)) = π / a * √(π / a) * (π / b * √(π / b)) -/ ring
end
def HI {X : Type} [MeasureSpace X] (f : X → ℝ) (v : ℝ) := Integrable f ∧ ∫ x, f x = v
section
variable {X : Type} [MeasureSpace X] {f g : X → ℝ} {v w : ℝ}
lemma HI.eq (h : HI f v) (a : ∀ x, g x = f x) (b : w = v) : HI g w := by rwa [funext a,b]
lemma HI.cm (h : HI f v) (c : ℝ) : HI (fun x => c*f x) (c*v) := ⟨h.1.const_mul c,by rw [integral_const_mul,h.2]⟩
lemma HI.add (h : HI f v) (k : HI g w) : HI (fun x => f x+g x) (v+w) := ⟨h.1.add k.1,by rw [integral_add h.1 k.1,h.2,k.2]⟩
lemma HI.sub (h : HI f v) (k : HI g w) : HI (fun x => f x-g x) (v-w) := ⟨h.1.sub k.1,by rw [integral_sub h.1 k.1,h.2,k.2]⟩
lemma HI.sum {I : Type} (s : Finset I) {f : I → X → ℝ} {v : I → ℝ} (h : ∀ i, HI (f i) (v i)) : HI (fun x => ∑ i ∈ s, f i x) (∑ i ∈ s, v i) := …  -- left out, as it's much like another proof
lemma HI.of (h : Integrable f) : HI f (∫ x, f x) := ⟨h,rfl⟩
lemma HI.le (h : HI f v) (k : HI g w) (l : ∀ᵐ x, f x ≤ g x) : v ≤ w := h.2 ▸ k.2 ▸ integral_mono_ae h.1 k.1 l
end
def krn (k : ℕ) (r : ℝ) := if k=0 then r⁻¹ else r
def kk (k : ℕ) (a d : ℝ) := if k=0 then kU a d else kR a d
def GG (a : ℝ) (A : Space) : HH := if h : 0 < a then ⟨(gs a A,fun k x => -2*a*yy A k x*gs a A x),gs_rd h A,fun k => ⟨(gs_rd h A).ml (by fun_prop),gs_der a A k⟩⟩ else 0
lemma bDa (u v : HH) (c : ℝ) : bD (c • u) v = c*bD u v := by simp
section
variable {a b : ℝ} (ha : 0 < a) (hb : 0 < b) (A B : Space)
include ha
lemma gs_K (k) : HI (fun x => gs a A x*krn k (rr B x)) (vol a*kk k a (rr A B^2)) := by
  unfold krn kk; split_ifs
  --> h✝ : k = 0  ⊢ HI (fun x => gs a A x * (rr B x)⁻¹) (vol a * kU a (rr A B ^ 2))
  · exact ⟨(gs_rd ha A).intr B,gs_U ha A B⟩
  --> h✝ : ¬k = 0  ⊢ HI (fun x => gs a A x * rr B x) (vol a * kR a (rr A B ^ 2))
  · exact ⟨((gs_rd ha A).mr (.r B)).int,gs_R ha A B⟩
lemma GG_ : vl (GG a A) = gs a A := by rw [show GG a A = _ from dif_pos ha]; /-> ⊢ vl ⟨(gs a A, fun k x => -2 * a * yy A k x * gs a A x), ⋯⟩ = gs a A -/ rfl
lemma GGd (k) : dv k (GG a A) = fun x => -2*a*yy A k x*gs a A x := by rw [show GG a A = _ from dif_pos ha]; /-> ⊢ (dv k) ⟨(gs a A, fun k x => -2 * a * yy A k x * gs a A x), ⋯⟩ = fun x => -2 * a * yy A k x * gs a A x -/ rfl
lemma GG_lap (v) : bD (GG a A) v = ∫ x, (6*a-4*a^2*rr A x^2)*gs a A x*vl v x := by
  have := (gs_rd ha A).pb
  --> this : PB (gs a A)
  rw [ibp _ v (fun k x => -2*a*(if k=k then 1 else 0)*gs a A x+ -2*a*yy A k x*(-2*a*yy A k x*gs a A x)) (fun k => by rw [GGd ha]; exact ((Der.y A k).cm _).mul (gs_der a A k) ),← integral_neg]
  --> ⊢ ∫ (a_1 : Space), -((∑ k, ((-2 * a * if k = k then 1 else 0) * gs a A a_1 + -2 * a * yy A k a_1 * (-2 * a * yy A k a_1 * gs a A a_1))) * vl v a_1) = …
  · congr 1; ext x; simp [Fin.sum_univ_three,rr_sq]; /-> x : Space  ⊢ -((-(2 * a * gs a A x) + 2 * a * yy A 0 x * (2 * a * yy A 0 x * gs a A x) + (-(2 * a * gs a A x) + 2 * a * yy A 1 x * (2 * a * yy A 1 x * gs a A x)) + (-(2 * a * gs a A x) + 2 * a * yy A 2 x * (2 * a * yy A 2 x * gs a A x))) * vl v x) = (6 * a - 4 * a ^ 2 * (yy A 0 x ^ 2 + yy A 1 x ^ 2 + yy A 2 x ^ 2)) * gs a A x * vl v x -/ ring
  --> ⊢ ∀ (k : Fin 3), Measurable fun x => (-2 * a * if k = k then 1 else 0) * gs a A x + -2 * a * yy A k x * (-2 * a * yy A k x * gs a A x)
  · intro k; simp only [if_true]; /-> k : Fin 3  ⊢ Measurable fun x => -2 * a * 1 * gs a A x + -2 * a * yy A k x * (-2 * a * yy A k x * gs a A x) -/ fun_prop
  --> ⊢ ∀ (k : Fin 3), Integrable (fun x => ((-2 * a * if k = k then 1 else 0) * gs a A x + -2 * a * yy A k x * (-2 * a * yy A k x * gs a A x)) * vl v x) volume
  · intro k; simp only [if_true]; /-> k : Fin 3  ⊢ Integrable (fun x => (-2 * a * 1 * gs a A x + …) * vl v x) volume -/ exact ((vl_rd v).ml (by fun_prop)).int
include hb
lemma gs_KK (k) : HI (fun z : Space × Space => gs a A z.1*gs b B z.2*krn k ‖z.1-z.2‖) (vol a*vol b*kk k (a*b/(a+b)) (rr A B^2)) := by
  have := gs_two ha hb A B (krn k) (by unfold krn; split_ifs <;> fun_prop) fun p P h => (gs_K h P 0 k).1
  --> this : Integrable (fun z => gs a A z.1 * gs b B z.2 * krn k ‖z.1 - z.2‖) volume ∧ ∫ (z : Space × Space), gs a A z.1 * gs b B z.2 * krn k ‖z.1 - z.2‖ = vol (a + b) * ∫ (x : Space), gs (a * b / (a + b)) (A - B) x * krn k (rr 0 x)
  rwa [(gs_K (by positivity) _ _ k).2,← mul_assoc,vol_m ha hb,show rr (A-B) 0 = rr A B by simp [rr]] at this
lemma GG_S : bS (GG a A) (GG b B) = ov a b A B := by
  simp only [bS_,GG_ ha,GG_ hb,gs_mul A B (add_pos ha hb),integral_const_mul,gs_int (add_pos ha hb),ov]
lemma GG_U (C) : bU C (GG a A) (GG b B) = ov a b A B*kk 0 (a+b) (rr (mid a b A B) C^2) := by
  simp only [bU_,GG_ ha,GG_ hb,gs_mul A B (add_pos ha hb),mul_div_assoc _ (gs _ _ _),integral_const_mul,gs_U (add_pos ha hb),ov,mul_assoc]; /-> ⊢ gs (a * b / (a + b)) A B * (vol (a + b) * kU (a + b) (rr (mid a b A B) C ^ 2)) = gs (a * b / (a + b)) A B * (vol (a + b) * …) -/ rfl
lemma GG_R (C) : bR C (GG a A) (GG b B) = ov a b A B*kk 1 (a+b) (rr (mid a b A B) C^2) := by
  simp only [bR_,GG_ ha,GG_ hb,gs_mul A B (add_pos ha hb),integral_const_mul,gs_R (add_pos ha hb),ov,mul_assoc]; /-> ⊢ gs (a * b / (a + b)) A B * (vol (a + b) * kR (a + b) (rr (mid a b A B) C ^ 2)) = gs (a * b / (a + b)) A B * (vol (a + b) * …) -/ rfl
lemma GG_D : bD (GG a A) (GG b B) = ov a b A B*(a*b/(a+b))*(6-4*(a*b/(a+b))*rr A B^2) := by
  have p := add_pos ha hb
  --> p : 0 < a + b
  trans ∫ x, 4*a*b*gs (a*b/(a+b)) A B*((∑ k, yy A k x*yy B k x)*gs (a+b) (mid a b A B) x)
  --> ⊢ (bD (GG a A)) (GG b B) = ∫ (x : Space), 4 * a * b * gs (a * b / (a + b)) A B * ((∑ k, yy A k x * yy B k x) * gs (a + b) (mid a b A B) x)
  · rw [bD_]; congr 1; ext x; simp only [GGd ha,GGd hb]
    --> x : Space  ⊢ ∑ x_1, -2 * a * yy A x_1 x * gs a A x * (-2 * b * yy B x_1 x * gs b B x) = …
    rw [mul_mul_mul_comm,← gs_mul A B p]; simp only [Fin.sum_univ_three]; /-> ⊢ -2 * a * yy A 0 x * gs a A x * (-2 * b * yy B 0 x * gs b B x) + -2 * a * yy A 1 x * gs a A x * (-2 * b * yy B 1 x * gs b B x) + -2 * a * yy A 2 x * gs a A x * (-2 * b * yy B 2 x * gs b B x) = 4 * a * b * (yy A 0 x * yy B 0 x + yy A 1 x * yy B 1 x + yy A 2 x * yy B 2 x) * (gs a A x * gs b B x) -/ ring
  --> ⊢ ∫ (x : Space), 4 * a * b * gs (a * b / (a + b)) A B * ((∑ k, yy A k x * yy B k x) * gs (a + b) (mid a b A B) x) = …
  rw [integral_const_mul,gs_moms p,ov]; generalize gs _ _ _ = g
  --> g : ℝ
  --> ⊢ 4 * a * b * g * ((3 / (2 * (a + b)) + ∑ k, yy A k (mid a b A B) * yy B k (mid a b A B)) * vol (a + b)) = g * vol (a + b) * (a * b / (a + b)) * …
  simp [Fin.sum_univ_three,rr_sq,yy,mid]; field_simp; ring
end
abbrev m01 : Measure ℝ := volume.restrict (Set.Ioc 0 1)
lemma fub01 (F : ℝ → Space → ℝ) (c : Continuous (Function.uncurry F)) (g) (hg : RD g) (v : HH) (b : ∀ t, 0 < t → t ≤ 1 → ∀ x, |F t x| * |vl v x| ≤ |g x|) :
    Integrable (fun t => ∫ x, F t x*vl v x) m01 ∧ ∫ t, (∫ x, F t x*vl v x) ∂m01 = ∫ x, (∫ t in (0:ℝ)..1, F t x)*vl v x := by
  have I : Integrable (Function.uncurry fun t x => F t x*vl v x) (m01.prod volume) := by
    refine (hg.int.comp_snd m01).mono (c.measurable.mul ((vl_rd v).1.comp measurable_snd)).aestronglyMeasurable ?_
    --> ⊢ ∀ᵐ (a : ℝ × Space) ∂m01.prod volume, ‖Function.uncurry (fun t x => F t x * vl v x) a‖ ≤ ‖g a.2‖
    filter_upwards [Measure.quasiMeasurePreserving_fst.ae (ae_restrict_mem measurableSet_Ioc)] with z h
    --> z : ℝ × Space;  h : z.1 ∈ Set.Ioc 0 1  ⊢ ‖Function.uncurry (fun t x => F t x * vl v x) z‖ ≤ ‖g z.2‖
    simpa [Function.uncurry] using b z.1 h.1 h.2 z.2
  refine ⟨I.integral_prod_left,?_⟩
  --> ⊢ ∫ (t : ℝ), ∫ (x : Space), F t x * vl v x ∂m01 = ∫ (x : Space), (∫ (t : ℝ) in 0..1, F t x) * vl v x
  simp only [integral_integral_swap I,integral_mul_const,intervalIntegral.integral_of_le zero_le_one]
def wG (a : ℝ) (A : Space) (t : ℝ) : HH := (t/a) • GG (a*t^4) A
def H01 (f : ℝ → ℝ) (v : ℝ) := Integrable f m01 ∧ ∫ t, f t ∂m01 = v
lemma H01.cg {f g v w} (h : H01 f v) (e : ∀ t, 0 < t → g t = f t) (k : w = v) : H01 g w := by
  have : f =ᵐ[m01] g := (ae_restrict_mem measurableSet_Ioc).mono fun t h => (e t h.1).symm
  exact ⟨h.1.congr this,by rw [← integral_congr_ae this,h.2,k]⟩
lemma H01.lc {f : ℕ → ℝ → ℝ} {v : ℕ → ℝ} (h : ∀ i, H01 (f i) (v i)) (c : ℕ → ℝ) (n) : H01 (fun t => ∑ i ∈ range n, c i*f i t) (∑ i ∈ range n, c i*v i) :=
  ⟨integrable_finsetSum _ fun i _ => (h i).1.const_mul _,by rw [integral_finsetSum _ fun i _ => (h i).1.const_mul _]; /-> ⊢ ∑ i ∈ range n, ∫ (a : ℝ), c i * f i a ∂m01 = ∑ i ∈ range n, c i * v i -/ simp only [integral_const_mul,(h _).2]⟩
lemma wG_D {a} (ha : 0 < a) (A v) : H01 (fun t => bD (wG a A t) v) (bS (GG a A) v) := by
  refine H01.cg (fub01 (fun t x => (6*t^5-4*a*t^9*rr A x^2)*gs (a*t^4) A x) (by unfold Function.uncurry gs; fun_prop) (fun x => (6*1^5+4*a*1^9*rr A x^2)*1*vl v x) ((vl_rd v).ml (by fun_prop)) v fun t p q x => ?_) (fun t p => ?_) ?_
  --> t : ℝ;  p : 0 < t;  q : t ≤ 1;  x : Space
  --> ⊢ |(6 * t ^ 5 - 4 * a * t ^ 9 * rr A x ^ 2) * gs (a * t ^ 4) A x| * |vl v x| ≤ |(6 * 1 ^ 5 + 4 * a * 1 ^ 9 * rr A x ^ 2) * 1 * vl v x|
  · rw [abs_mul _ (vl v x),abs_mul,abs_of_pos (gs0 _ _ _)]; gcongr ?_ * _
    --> ⊢ |6 * t ^ 5 - 4 * a * t ^ 9 * rr A x ^ 2| * gs (a * t ^ 4) A x ≤ |(6 * 1 ^ 5 + 4 * a * 1 ^ 9 * rr A x ^ 2) * 1|
    grw [← le_abs_self (_*1),gs1 (by positivity),abs_sub]; rw [abs_of_nonneg (by positivity),abs_of_nonneg (by positivity)]; /-> ⊢ (6 * t ^ 5 + 4 * a * t ^ 9 * rr A x ^ 2) * 1 ≤ (6 * 1 ^ 5 + 4 * a * 1 ^ 9 * rr A x ^ 2) * 1 -/ gcongr
  --> t : ℝ;  p : 0 < t
  --> ⊢ (bD (wG a A t)) v = ∫ (x : Space), (6 * t ^ 5 - 4 * a * t ^ 9 * rr A x ^ 2) * gs (a * t ^ 4) A x * vl v x
  · rw [wG,bDa,GG_lap (by positivity),← integral_const_mul]; congr 1; ext x; /-> x : Space  ⊢ t / a * ((6 * (a * t ^ 4) - 4 * (a * t ^ 4) ^ 2 * rr A x ^ 2) * gs (a * t ^ 4) A x * vl v x) = … -/ field_simp
  --> ⊢ (bS (GG a A)) v = ∫ (x : Space), (∫ (t : ℝ) in 0..1, (6 * t ^ 5 - 4 * a * t ^ 9 * rr A x ^ 2) * gs (a * t ^ 4) A x) * vl v x
  · rw [bS_,GG_ ha]; congr 1; ext x; unfold gs
    --> x : Space
    --> ⊢ rexp (-a * rr A x ^ 2) * vl v x = (∫ (t : ℝ) in 0..1, … * rexp (-(a * t ^ 4) * rr A x ^ 2)) * vl v x
    rw [ftc (f := fun t => t^6*exp (-(a*t^4)*rr A x^2)) (by fun_prop) (fun t => by simp (disch := fun_prop); ring) (by fun_prop)]; /-> ⊢ rexp (-a * rr A x ^ 2) * vl v x = (1 ^ 6 * rexp (-(a * 1 ^ 4) * rr A x ^ 2) - 0 ^ 6 * rexp (-(a * 0 ^ 4) * rr A x ^ 2)) * vl v x -/ simp
def kG (a b : ℝ) (A B : Space) := vol a*vol b*kk 0 (a*b/(a+b)) (rr A B^2)/(4*π)
lemma wG_S {a b} (ha : 0 < a) (hb : 0 < b) (A B) : H01 (fun t => bS (wG a A t) (GG b B)) (kG a b A B) := by
  refine H01.cg (fub01 (fun t x => t/a*gs (a*t^4) A x) (by unfold Function.uncurry gs; fun_prop) _ ((vl_rd (GG b B)).ml (.const (1/a*1))) (GG b B) fun t p q x => ?_) (fun t p => ?_) ?_
  --> t : ℝ;  p : 0 < t;  q : t ≤ 1;  x : Space
  --> ⊢ |t / a * gs (a * t ^ 4) A x| * |vl (GG b B) x| ≤ |1 / a * 1 * vl (GG b B) x|
  · rw [abs_mul _ (vl _ x)]; have := gs0 (a*t^4) A x; gcongr; /-> this : 0 < gs (a * t ^ 4) A x  ⊢ gs (a * t ^ 4) A x ≤ 1 -/ exact gs1 (by positivity) _ _
  --> t : ℝ;  p : 0 < t
  --> ⊢ (bS (wG a A t)) (GG b B) = ∫ (x : Space), t / a * gs (a * t ^ 4) A x * vl (GG b B) x
  · simp only [wG,bS_,map_smul vl,GG_ (show 0 < a*t^4 by positivity)]; /-> ⊢ ∫ (x : Space), ((t / a) • gs (a * t ^ 4) A) x * vl (GG b B) x = … -/ rfl
  --> ⊢ kG a b A B = ∫ (x : Space), (∫ (t : ℝ) in 0..1, t / a * gs (a * t ^ 4) A x) * vl (GG b B) x
  · have k := gs_KK ha hb A B 0
    --> k : HI (fun z => gs a A z.1 * gs b B z.2 * krn 0 ‖z.1 - z.2‖) (vol a * vol b * kk 0 (a * b / (a + b)) (rr A B ^ 2))
    rw [kG,← k.2,Measure.volume_eq_prod,integral_prod_symm _ k.1,← integral_div,GG_ hb]; congr 1; ext y
    --> y : Space
    --> ⊢ (∫ (x : Space), gs a A (x, y).1 * gs b B (x, y).2 * krn 0 ‖(x, y).1 - (x, y).2‖) / (4 * π) = (∫ (t : ℝ) in 0..1, t / a * gs (a * t ^ 4) A y) * gs b B y
    simp only [mul_right_comm _ (gs b B y),integral_mul_const]
    --> ⊢ (∫ (a_1 : Space), gs a A a_1 * krn 0 ‖a_1 - y‖) * gs b B y / (4 * π) = …
    rw [show ∫ x, gs a A x*krn 0 ‖x-y‖ = _ from gs_U ha A y,kU,mul_left_comm,vol_s ha]
    --> ⊢ 2 * a / π * F0 (a * rr A y ^ 2) * (π / a) ^ 2 * gs b B y / (4 * π) = …
    have := intervalIntegral.integral_comp_mul_deriv (a := 0) (b := 1) (g := fun t => exp (-(a*rr A y^2)*t^2)) (fun t _ => hasDerivAt_pow 2 t) (by fun_prop) (by fun_prop)
    --> this : ∫ (x : ℝ) in 0..1, ((fun t => rexp (-(a * rr A y ^ 2) * t ^ 2)) ∘ fun x => x ^ 2) x * (↑2 * x ^ (2 - 1)) = ∫ (x : ℝ) in 0 ^ 2..1 ^ 2, rexp (-(a * rr A y ^ 2) * x ^ 2)
    rw [one_pow,zero_pow two_ne_zero,← F0] at this
    --> this : … = F0 (a * rr A y ^ 2)
    have e : F0 (a*rr A y^2) = 2*a*∫ t in (0:ℝ)..1, t/a*gs (a*t^4) A y := by
      rw [← this,← intervalIntegral.integral_const_mul]; congr 1; ext t; simp [gs]; /-> t : ℝ  ⊢ rexp (-(a * rr A y ^ 2 * (t ^ 2) ^ 2)) * (2 * t) = 2 * a * (t / a * rexp (-(a * t ^ 4 * rr A y ^ 2))) -/ field_simp
    rw [e]; field_simp; /-> ⊢ (2 ^ 2 * ∫ (t : ℝ) in 0..1, t * gs (a * t ^ 4) A y / a) * gs b B y = (∫ (t : ℝ) in 0..1, t * gs (a * t ^ 4) A y / a) * gs b B y * 4 -/ ring
lemma avg (w : ℝ → HH) (z : HH) (B A : ℝ) (h : ∀ v, H01 (fun t => bD (w t) v) (bS z v)) (k : H01 (fun t => bS z (w t)) B) (b : ∀ t, 0 < t → bD (w t) (w t) ≤ A) (u) :
    2*bS z u ≤ bD u u+B := by
  have : ∀ (n : ℕ) u, 0 ≤ bD u u+2*n*bS z u+n*A+n*(n-1)*B := by
    intro n; induction n with
    --> ⊢ ∀ (u : HH), 0 ≤ (bD u) u + 2 * ↑0 * (bS z) u + ↑0 * A + ↑0 * (↑0 - 1) * B
    | zero => simpa using bDp
    | succ n ih =>
      --> n : ℕ;  ih : ∀ (u : HH), 0 ≤ (bD u) u + 2 * ↑n * (bS z) u + ↑n * A + ↑n * (↑n - 1) * B
      --> ⊢ ∀ (u : HH), 0 ≤ (bD u) u + 2 * ↑(n + 1) * (bS z) u + ↑(n + 1) * A + ↑(n + 1) * (↑(n + 1) - 1) * B
      intro u
      have i := (h u).1.const_mul 2; have j := k.1.const_mul (2*n)
      --> i : Integrable (fun x => 2 * (bD (w x)) u) m01;  j : Integrable (fun x => 2 * ↑n * (bS z) (w x)) m01
      have := integral_mono_ae (integrable_const (-(bD u u+2*n*bS z u+n*A+A+n*(n-1)*B))) (i.add j) ((ae_restrict_mem measurableSet_Ioc).mono fun t ht => by
        --> t : ℝ;  ht : t ∈ Set.Ioc 0 1
        --> ⊢ (fun x => -((bD u) u + 2 * ↑n * (bS z) u + ↑n * A + A + ↑n * (↑n - 1) * B)) t ≤ ((fun x => 2 * (bD (w x)) u) + fun x => 2 * ↑n * (bS z) (w x)) t
        have := ih (u+w t); simp [bDs u (w t)] at this ⊢; /-> this : 0 ≤ (bD u) u + (bD (w t)) u + ((bD (w t)) u + (bD (w t)) (w t)) + 2 * ↑n * ((bS z) u + (bS z) (w t)) + ↑n * A + ↑n * (↑n - 1) * B  ⊢ -(2 * ↑n * (bS z) u) ≤ ↑n * A + (A + (↑n * (↑n - 1) * B + (2 * (bD (w t)) u + 2 * ↑n * (bS z) (w t)))) + (bD u) u -/ linarith [b t ht.1])
      --> this : ∫ (x : ℝ), -((bD u) u + 2 * ↑n * (bS z) u + ↑n * A + A + ↑n * (↑n - 1) * B) ∂m01 ≤ ∫ (x : ℝ), ((fun x => 2 * (bD (w x)) u) + fun x => 2 * ↑n * (bS z) (w x)) x ∂m01
      rw [integral_add' i j,integral_const_mul,integral_const_mul,(h u).2,k.2] at this
      --> this : ∫ (x : ℝ), -((bD u) u + 2 * ↑n * (bS z) u + ↑n * A + A + ↑n * (↑n - 1) * B) ∂m01 ≤ 2 * (bS z) u + 2 * ↑n * B
      simp at this ⊢; /-> this : -(2 * ↑n * (bS z) u) ≤ ↑n * A + (A + (↑n * (↑n - 1) * B + (2 * (bS z) u + 2 * ↑n * B))) + (bD u) u  ⊢ 0 ≤ (bD u) u + 2 * (↑n + 1) * (bS z) u + (↑n + 1) * A + (↑n + 1) * ↑n * B -/ linarith
  rw [← sub_nonpos]
  --> ⊢ 2 * (bS z) u - ((bD u) u + B) ≤ 0
  refine ge_of_tendsto (tendsto_const_div_atTop_nhds_zero_nat (A-B)) ((eventually_gt_atTop 0).mono fun n hn => ?_)
  --> n : ℕ;  hn : 0 < n  ⊢ 2 * (bS z) u - ((bD u) u + B) ≤ (A - B) / ↑n
  have := this n ((-n:ℝ) • u); have p : (0:ℝ) < n := by positivity
  --> this : 0 ≤ (bD (-↑n • u)) (-↑n • u) + 2 * ↑n * (bS z) (-↑n • u) + ↑n * A + ↑n * (↑n - 1) * B
  simp at this; rw [le_div_iff₀ p]; apply le_of_mul_le_mul_left _ p; /-> this : 0 ≤ ↑n * (↑n * (bD u) u) + -(2 * ↑n * (↑n * (bS z) u)) + ↑n * A + ↑n * (↑n - 1) * B  ⊢ ↑n * ((2 * (bS z) u - ((bD u) u + B)) * ↑n) ≤ ↑n * (A - B) -/ linarith
lemma green (a : ℕ → ℝ) (ha : ∀ i, 0 < a i) (A : ℕ → Space) (n) (c : ℕ → ℝ) (u) :
    2*bS (∑ i ∈ range n, c i • GG (a i) (A i)) u ≤ bD u u+∑ i ∈ range n, c i*∑ j ∈ range n, c j*kG (a i) (a j) (A i) (A j) := by
  obtain ⟨C,h⟩ : ∃ C, ∀ t, 0 < t → bD (∑ i ∈ range n, c i • wG (a i) (A i) t) (∑ i ∈ range n, c i • wG (a i) (A i) t) ≤ C := by
    induction n with
    --> ⊢ ∃ C, ∀ (t : ℝ), 0 < t → (bD (∑ i ∈ range 0, c i • wG (a i) (A i) t)) (∑ i ∈ range 0, c i • wG (a i) (A i) t) ≤ C
    | zero => exact ⟨0,by simp⟩
    | succ n ih =>
      --> ih : ∃ C, ∀ (t : ℝ), 0 < t → (bD (∑ i ∈ range n, c i • wG (a i) (A i) t)) (∑ i ∈ range n, c i • wG (a i) (A i) t) ≤ C
      --> ⊢ ∃ C, ∀ (t : ℝ), 0 < t → (bD (∑ i ∈ range (n + 1), c i • wG (a i) (A i) t)) (∑ i ∈ range (n + 1), c i • wG (a i) (A i) t) ≤ C
      obtain ⟨C,h⟩ := ih
      --> C : ℝ
      --> h : ∀ (t : ℝ), 0 < t → (bD (∑ i ∈ range n, c i • wG (a i) (A i) t)) (∑ i ∈ range n, c i • wG (a i) (A i) t) ≤ C
      have p := ha n
      --> p : 0 < a n
      refine ⟨2*C+2*c n^2*(3/a n*vol (2*a n)),fun t ht => ?_⟩
      --> t : ℝ;  ht : 0 < t  ⊢ … ≤ 2 * C + 2 * c n ^ 2 * (3 / a n * vol (2 * a n))
      have q : 0 < a n*t^4 := by positivity
      have e : bD (wG (a n) (A n) t) (wG (a n) (A n) t) = 3/a n*vol (2*a n) := by
        simp only [wG,map_smul,LinearMap.smul_apply,GG_D q q,ov,vol]
        --> ⊢ (t / a n) • (t / a n) • (gs (a n * t ^ 4 * (a n * t ^ 4) / (a n * t ^ 4 + a n * t ^ 4)) (A n) (A n) * (π / (a n * t ^ 4 + a n * t ^ 4) * √(π / (a n * t ^ 4 + a n * t ^ 4))) * (a n * t ^ 4 * (a n * t ^ 4) / (a n * t ^ 4 + a n * t ^ 4)) * (6 - 4 * (a n * t ^ 4 * (a n * t ^ 4) / (a n * t ^ 4 + a n * t ^ 4)) * rr (A n) (A n) ^ 2)) = 3 / a n * (π / (2 * a n) * √(π / (2 * a n)))
        rw [show π/(a n*t^4+a n*t^4) = π/(2*a n)/(t^2)^2 by ring,sqrt_div' _ (sq_nonneg _),sqrt_sq (sq_nonneg _)]
        --> ⊢ (t / a n) • (t / a n) • (… * (π / (2 * a n) / (t ^ 2) ^ 2 * (√(π / (2 * a n)) / t ^ 2)) * … * …) = …
        generalize √_ = s; simp [gs,rr]; field_simp; /-> s : ℝ  ⊢ s * 6 = s * (1 + 1) * 3 -/ ring
      have h := h t ht
      --> h : (bD (∑ i ∈ range n, c i • wG (a i) (A i) t)) (∑ i ∈ range n, c i • wG (a i) (A i) t) ≤ C
      rw [sum_range_succ,← e]; generalize ∑ i ∈ range n, c i • wG (a i) (A i) t = v at *
      --> v : HH;  h : (bD v) v ≤ C
      --> ⊢ (bD (v + c n • wG (a n) (A n) t)) (v + c n • wG (a n) (A n) t) ≤ 2 * C + 2 * c n ^ 2 * (bD (wG (a n) (A n) t)) (wG (a n) (A n) t)
      have := bDp (v-c n • wG (a n) (A n) t)
      --> this : 0 ≤ (bD (v - c n • wG (a n) (A n) t)) (v - c n • wG (a n) (A n) t)
      simp at this ⊢; /-> this : c n * ((bD (wG (a n) (A n) t)) v - c n * (bD (wG (a n) (A n) t)) (wG (a n) (A n) t)) ≤ (bD v) v - c n * (bD v) (wG (a n) (A n) t)  ⊢ (bD v) v + c n * (bD v) (wG (a n) (A n) t) + c n * ((bD (wG (a n) (A n) t)) v + c n * …) ≤ 2 * C + 2 * c n ^ 2 * (bD (wG (a n) (A n) t)) (wG (a n) (A n) t) -/ linarith
  refine avg _ _ _ C (fun v => ?_) ?_ h u
  --> v : HH
  --> ⊢ H01 (fun t => (bD (∑ i ∈ range n, c i • wG (a i) (A i) t)) v) ((bS (∑ i ∈ range n, c i • GG (a i) (A i))) v)
  · simpa using H01.lc (fun i => wG_D (ha i) (A i) v) c n
  --> ⊢ H01 (fun t => … (∑ i ∈ range n, c i • wG (a i) (A i) t)) (∑ i ∈ range n, …)
  · simpa [bSs (wG _ _ _)] using H01.lc (fun i => H01.lc (fun j => wG_S (ha i) (ha j) (A i) (A j)) c n) c n
end
end

section
open Finset
noncomputable section
namespace Fk
variable {ι : Type} [DecidableEq ι]
def AS (f : List ι → ℝ) := ∀ l p q m, f (l++p::q::m) = -f (l++q::p::m)
def cr0 (p : ι) (f : List ι → ℝ) : List ι → ℝ
  | [] => 0
  | q::l => (if q=p then f l else 0)-cr0 p (fun m => f (q::m)) l
lemma cr0_lin (p : ι) (a : ℝ) (f g l) : cr0 p (fun m => a*f m+g m) l = a*cr0 p f l+cr0 p g l := by
  induction l generalizing f g with
  --> ⊢ cr0 p (fun m => a * f m + g m) [] = a * cr0 p f [] + cr0 p g []
  | nil => simp [cr0]
  --> q : ι;  ih : ∀ (f g : List ι → ℝ), cr0 p (fun m => a * f m + g m) l = a * cr0 p f l + cr0 p g l
  --> ⊢ cr0 p (fun m => a * f m + g m) (q :: l) = a * cr0 p f (q :: l) + cr0 p g (q :: l)
  | cons q l ih => simp only [cr0,ih]; /-> ⊢ (if q = p then a * f l + g l else 0) - (a * cr0 p (fun m => f (q :: m)) l + cr0 p (fun m => g (q :: m)) l) = a * ((if q = p then f l else 0) - cr0 p (fun m => f (q :: m)) l) + ((if q = p then g l else 0) - cr0 p (fun m => g (q :: m)) l) -/ split_ifs <;> ring
lemma cr0_0 (p : ι) (l) : cr0 p (fun _ => 0) l = 0 := by simpa using cr0_lin p 1 (fun _ => 0) (fun _ => 0) l
lemma cr0_as (p : ι) {f} (h : AS f) : AS (cr0 p f) := by
  intro l a b m
  --> l : List ι;  a b : ι;  m : List ι  ⊢ cr0 p f (l ++ a :: b :: m) = -cr0 p f (l ++ b :: a :: m)
  induction l generalizing f with
  | nil =>
    --> ⊢ cr0 p f ([] ++ a :: b :: m) = -cr0 p f ([] ++ b :: a :: m)
    have := cr0_lin p (-1) (fun m => f (b::a::m)) (fun _ => 0) m
    --> this : cr0 p (fun m => -1 * f (b :: a :: m) + 0) m = -1 * cr0 p (fun m => f (b :: a :: m)) m + cr0 p (fun x => 0) m
    have e := h [] a b
    --> e : ∀ (m : List ι), f ([] ++ a :: b :: m) = -f ([] ++ b :: a :: m)
    simp [cr0_0] at this e
    --> e : ∀ (m : List ι), f (a :: b :: m) = -f (b :: a :: m)
    --> this : cr0 p (fun m => -f (b :: a :: m)) m = -cr0 p (fun m => f (b :: a :: m)) m
    simp only [List.nil_append,cr0,e,this]; /-> ⊢ (if a = p then f (b :: m) else 0) - ((if b = p then f (a :: m) else 0) - -cr0 p (fun m => f (b :: a :: m)) m) = -((if b = p then f (a :: m) else 0) - ((if a = p then f (b :: m) else 0) - cr0 p (fun m => f (b :: a :: m)) m)) -/ ring
  --> q : ι;  ih : ∀ {f : List ι → ℝ}, AS f → cr0 p f (l ++ a :: b :: m) = -cr0 p f (l ++ b :: a :: m)
  --> ⊢ cr0 p f (q :: l ++ a :: b :: m) = -cr0 p f (q :: l ++ b :: a :: m)
  | cons q l ih => simp only [List.cons_append,cr0]; rw [ih (f := fun m => f (q::m)) fun l => h (q::l),h l a b]; /-> ⊢ (if q = p then -f (l ++ b :: a :: m) else 0) - -cr0 p (fun m => f (q :: m)) (l ++ b :: a :: m) = -((if q = p then f (l ++ b :: a :: m) else 0) - cr0 p (fun m => f (q :: m)) (l ++ b :: a :: m)) -/ split_ifs <;> ring
def VS (ι : Type) : Submodule ℝ (List ι → ℝ) where
  carrier := {f | AS f}
  zero_mem' := by simp [AS]
  add_mem' a b l p q m := by simp [a l p q m,b l p q m,add_comm]
  smul_mem' c _ a l p q m := by simp [a l p q m]
def V (ι : Type) : Type := VS ι
instance : AddCommGroup (V ι) := inferInstanceAs (AddCommGroup (VS ι))
instance : Module ℝ (V ι) := inferInstanceAs (Module ℝ (VS ι))
def an (p : ι) : V ι →ₗ[ℝ] V ι := ⟨⟨fun f => ⟨fun l => f.1 (p::l),fun l => f.2 (p::l)⟩,fun _ _ => rfl⟩,fun _ _ => rfl⟩
def cr (p : ι) : V ι →ₗ[ℝ] V ι := ⟨⟨fun f => ⟨cr0 p f.1,cr0_as p f.2⟩,fun f g => Subtype.ext (funext fun l => by have := cr0_lin p 1 f.1 g.1 l; simp only [one_mul] at this; /-> this : cr0 p (fun m => ↑f m + ↑g m) l = cr0 p (↑f) l + cr0 p (↑g) l  ⊢ ↑⟨cr0 p ↑(f + g), ⋯⟩ l = ↑(⟨cr0 p ↑f, ⋯⟩ + ⟨cr0 p ↑g, ⋯⟩) l -/ exact this)⟩,
  fun a f => Subtype.ext (funext fun l => by have := cr0_lin p a f.1 (fun _ => 0) l; simp only [cr0_0,add_zero] at this; /-> this : cr0 p (fun m => a * ↑f m) l = a * cr0 p (↑f) l  ⊢ ↑({ toFun := fun f => ⟨cr0 p ↑f, ⋯⟩, map_add' := ⋯ }.toFun (a • f)) l = ↑((RingHom.id ℝ) a • { toFun := fun f => ⟨cr0 p ↑f, ⋯⟩, map_add' := ⋯ }.toFun f) l -/ exact this)⟩
lemma aa (p q : ι) (f) : an p (an q f) = -an q (an p f) := Subtype.ext (funext fun l => f.2 [] q p l)
def δ (p q : ι) : ℝ := if p=q then 1 else 0
lemma δs (p q : ι) : δ p q = δ q p := by simp [δ,eq_comm]
lemma ac (p q : ι) (f) : an p (cr q f) = δ p q • f-cr q (an p f) := Subtype.ext (funext fun l => by
  --> ⊢ ↑((an p) ((cr q) f)) l = ↑(δ p q • f - (cr q) ((an p) f)) l
  show cr0 q f.1 (p::l) = δ p q*f.1 l-cr0 q (fun m => f.1 (p::m)) l
  simp [cr0,δ])
def ip (s : Finset ι) : ℕ → V ι →ₗ[ℝ] V ι →ₗ[ℝ] ℝ
  | 0 => LinearMap.mk₂ ℝ (fun f g => f.1 []*g.1 []) (fun _ _ _ => add_mul _ _ _) (fun _ _ _ => mul_assoc _ _ _) (fun _ _ _ => mul_add _ _ _) (fun _ _ _ => mul_left_comm _ _ _)
  | n+1 => (n+1:ℝ)⁻¹ • ∑ p ∈ s, (ip s n).compl₁₂ (an p) (an p)
variable (s : Finset ι)
lemma ipS (n f g) : ip s (n+1) f g = (n+1:ℝ)⁻¹*∑ p ∈ s, ip s n (an p f) (an p g) := by simp [ip]
lemma ips (n f g) : ip s n f g = ip s n g f := by
  induction n generalizing f g with
  --> ⊢ ((ip s 0) f) g = ((ip s 0) g) f
  | zero => exact mul_comm (f.1 []) _
  --> ih : ∀ (f g : V ι), ((ip s n) f) g = ((ip s n) g) f  ⊢ ((ip s (n + 1)) f) g = ((ip s (n + 1)) g) f
  | succ n ih => simp only [ipS,ih (an _ f)]
lemma ipp (n f) : 0 ≤ ip s n f f := by
  induction n generalizing f with
  --> ⊢ 0 ≤ ((ip s 0) f) f
  | zero => exact mul_self_nonneg (f.1 [])
  --> ih : ∀ (f : V ι), 0 ≤ ((ip s n) f) f  ⊢ 0 ≤ ((ip s (n + 1)) f) f
  | succ n ih => rw [ipS]; /-> ⊢ 0 ≤ (↑n + 1)⁻¹ * ∑ p ∈ s, ((ip s n) ((an p) f)) ((an p) f) -/ exact mul_nonneg (by positivity) (sum_nonneg fun _ _ => ih _)
lemma adj {p} (h : p ∈ s) (n f g) : ip s (n+1) (cr p f) g = ip s n f (an p g) := by
  induction n generalizing f g with
  | zero =>
    --> ⊢ ((ip s (0 + 1)) ((cr p) f)) g = ((ip s 0) f) ((an p) g)
    have : ∀ f g, ip s 0 (cr p f) g = 0 := fun f g => zero_mul (g.1 [])
    simp [ipS,ac,this,δ,h,-ite_smul]
  | succ n ih =>
    --> ih : ∀ (f g : V ι), ((ip s (n + 1)) ((cr p) f)) g = ((ip s n) f) ((an p) g)
    --> ⊢ ((ip s (n + 1 + 1)) ((cr p) f)) g = ((ip s (n + 1)) f) ((an p) g)
    rw [ipS]; simp [ac,ih,δ,h,-ite_smul,aa p _ g]; rw [sum_add_distrib]; simp [h,ipS]; field_simp; /-> ⊢ (∑ p_1 ∈ s, ((ip s n) ((an p_1) f)) ((an p_1) ((an p) g))) * (1 + (↑n + 1)) = (↑n + 1 + 1) * ∑ p_1 ∈ s, ((ip s n) ((an p_1) f)) ((an p_1) ((an p) g)) -/ ring
end Fk
open Fk
abbrev R2 := ℕ → ℕ → ℝ
abbrev R4 := ℕ → ℕ → ℕ → ℕ → ℝ
def Gram {I : Type} (K : I → I → ℝ) := ∀ (n : ℕ) (o : ℕ → I) (c : ℕ → ℝ), 0 ≤ ∑ i ∈ range n, ∑ j ∈ range n, c i*c j*K (o i) (o j)
lemma gram_ip {ι I T : Type} [DecidableEq ι] [Fintype T] (s : Finset ι) (m) (v : T → I → V ι) : Gram fun i j => ∑ t, ip s m (v t j) (v t i) := by
  intro n o c
  --> n : ℕ;  o : ℕ → I;  c : ℕ → ℝ
  --> ⊢ 0 ≤ ∑ i ∈ range n, ∑ j ∈ range n, c i * c j * (fun i j => ∑ t, ((ip s m) (v t j)) (v t i)) (o i) (o j)
  have := sum_nonneg (s := univ) fun t _ => ipp s m (∑ i ∈ range n, c i • v t (o i))
  --> this : 0 ≤ ∑ i, ((ip s m) (∑ i_1 ∈ range n, c i_1 • v i (o i_1))) (∑ i_1 ∈ range n, c i_1 • v i (o i_1))
  simpa [mul_sum,mul_assoc,sum_comm (s := (univ : Finset T))] using this
lemma Gram.eq {I : Type} {K L : I → I → ℝ} (h : Gram K) (e : ∀ i j, L i j = K i j) : Gram L := funext₂ e ▸ h
lemma Gram.add {I : Type} {K L : I → I → ℝ} (h : Gram K) (k : Gram L) : Gram fun i j => K i j+L i j := fun n o c => by
  --> ⊢ 0 ≤ ∑ i ∈ range n, ∑ j ∈ range n, c i * c j * (fun i j => K i j + L i j) (o i) (o j)
  simpa only [mul_add,sum_add_distrib] using add_nonneg (h n o c) (k n o c)
section
variable (M : ℕ) (ν : ℝ) (γ : R2) (Γ : R4)
def kS (a : ℝ) (p q : ℕ) (b : ℝ) (r s : ℕ) := a*b*ν+a*(1-b)*γ r s+(1-a)*b*γ p q+(1-a)*(1-b)*(δ p r*γ q s+Γ q r p s)
def kT (p q r s : ℕ) := 3*δ p r*γ q s-2*Γ q r s p-Γ q r p s
def kQ (p q r s : ℕ) := Γ p q r s+(4*δ p r*δ q s-2*δ p s*δ q r)*ν-2*δ p r*γ q s-2*δ q s*γ p r+δ p s*γ q r+δ q r*γ p s
def k2 (t : ℝ) (b i j : ℕ) (u : ℝ) (c k l : ℕ) := t*u*γ b c+t*(1-u)*Γ k l b c+(1-t)*u*Γ i j c b+(1-t)*(1-u)*
  (δ b c*Γ i j k l+(2*δ i k*δ j l-δ j k*δ i l)*γ b c+2*δ i k*Γ j c b l-δ j l*Γ i c k b-δ j k*Γ i c b l-δ i l*Γ j c b k)
def kZ (i j : ℕ) := 4*γ i j-∑ p ∈ range M, Γ i p j p
def kY (i j : ℕ) := 2*δ i j*(5*ν-∑ p ∈ range M, γ p p)-kZ M γ Γ i j
end
/-- Representability conditions on spin-free density matrices. -/
@[mk_iff] structure NRep (M : ℕ) (ν : ℝ) (γ : R2) (Γ : R4) : Prop where
  S : Gram fun x y : ℝ × Fin M × Fin M => kS ν γ Γ x.1 x.2.1 x.2.2 y.1 y.2.1 y.2.2
  T : Gram fun x y : Fin M × Fin M => kT γ Γ x.1 x.2 y.1 y.2
  Q : Gram fun x y : Fin M × Fin M => kQ ν γ Γ x.1 x.2 y.1 y.2
  T2 : Gram fun x y : ℝ × Fin M × Fin M × Fin M => k2 γ Γ x.1 x.2.1 x.2.2.1 x.2.2.2 y.1 y.2.1 y.2.2.1 y.2.2.2
  Z : Gram fun x y : Fin M => kZ M γ Γ x y
  Y : Gram fun x y : Fin M => kY M ν γ Γ x y
  H : Gram fun x y : Fin M => 2*δ x.1 y.1*ν-γ x y
  D : Gram fun x y : Fin M × Fin M => Γ x.1 x.2 y.1 y.2
  s1 : ∀ p q, γ p q = γ q p
  s2 : ∀ p q r s, Γ p q r s = Γ r s p q
  s3 : ∀ p q r s, Γ p q r s = Γ q p s r
lemma rep_fock {J : Type} [DecidableEq J] (M : ℕ) (s : Finset (J × Bool)) (e : ℕ → J) (he : ∀ p q : Fin M, e p = e q ↔ p.1 = q.1) (hs : ∀ (p : Fin M) σ, (e p,σ) ∈ s) (f : V (J × Bool)) :
    NRep M (ip s 5 f f) (fun p q => ∑ σ, ip s 4 (an (e p,σ) f) (an (e q,σ) f))
      (fun p q r t => ∑ σ, ∑ τ, ip s 3 (an (e q,τ) (an (e p,σ) f)) (an (e t,τ) (an (e r,σ) f))) := by
  let A (p : Fin M) (σ : Bool) := an (e p,σ); let C (p : Fin M) (σ : Bool) := cr (e p,σ)
  have l := fun p σ => adj s (hs p σ)
  --> l : ∀ (p : Fin M) (σ : Bool) (n : ℕ) (f g : V (J × Bool)), ((ip s (n + 1)) ((cr (e ↑p, σ)) f)) g = ((ip s n) f) ((an (e ↑p, σ)) g)
  have r : ∀ (p : Fin M) σ n f g, ip s (n+1) g (cr (e p,σ) f) = ip s n (an (e p,σ) g) f := fun p σ n f g => by rw [ips,l,ips]
  have d : ∀ (p q : Fin M) (σ τ : Bool), δ (e p,σ) (e q,τ) = if σ=τ then δ p.1 q.1 else 0 := fun p q σ τ => by
    --> p q : Fin M;  σ τ : Bool  ⊢ δ (e ↑p, σ) (e ↑q, τ) = if σ = τ then δ ↑p ↑q else 0
    by_cases h : σ=τ <;> simp [δ,he,h]
  have sw := fun (p q : ℕ) (σ τ : Bool) => aa (e p,σ) (e q,τ)
  --> sw : ∀ (p q : ℕ) (σ τ : Bool) (f : V (J × Bool)), (an (e p, σ)) ((an (e q, τ)) f) = -(an (e q, τ)) ((an (e p, σ)) f)
  let o := s \ (range M ×ˢ univ).image fun x : ℕ × Bool => (e x.1,x.2)
  have so : ∀ n f g, ∑ z : o, ip s n (an z.1 f) (an z.1 g) = (n+1)*ip s (n+1) f g-∑ p ∈ range M, ∑ σ, ip s n (an (e p,σ) f) (an (e p,σ) g) := fun n f g => by
    --> n : ℕ;  g : V (J × Bool)
    --> ⊢ ∑ z, ((ip s n) ((an ↑z) f)) ((an ↑z) g) = (↑n + 1) * ((ip s (n + 1)) f) g - ∑ p ∈ range M, ∑ σ, ((ip s n) ((an (e p, σ)) f)) ((an (e p, σ)) g)
    rw [sum_coe_sort o fun z => ip s n (an z f) (an z g),sum_sdiff_eq_sub,sum_image,sum_product,ipS]
    --> ⊢ ∑ x ∈ s, ((ip s n) ((an x) f)) ((an x) g) - ∑ x ∈ range M, ∑ y, ((ip s n) ((an (e (x, y).1, (x, y).2)) f)) ((an (e (x, y).1, (x, y).2)) g) = (↑n + 1) * ((↑n + 1)⁻¹ * ∑ p ∈ s, ((ip s n) ((an p) f)) ((an p) g)) - …
    · field_simp
    --> ⊢ Set.InjOn (fun x => (e x.1, x.2)) ↑(range M ×ˢ univ)
    · rintro ⟨p,σ⟩ a ⟨q,τ⟩ b; simp at a b; /-> p : ℕ;  σ : Bool;  q : ℕ;  τ : Bool;  a : p < M;  b : q < M  ⊢ (fun x => (e x.1, x.2)) (p, σ) = (fun x => (e x.1, x.2)) (q, τ) → (p, σ) = (q, τ) -/ simp [he ⟨p,a⟩ ⟨q,b⟩]
    --> ⊢ image (fun x => (e x.1, x.2)) (range M ×ˢ univ) ⊆ s
    · exact image_subset_iff.2 fun x h => hs ⟨x.1,by simpa using h⟩ _
  constructor
  --> ⊢ Gram fun x y => kS (((ip s 5) f) f) … (fun p q r t => …) x.1 (↑x.2.1) (↑x.2.2) y.1 ↑y.2.1 ↑y.2.2
  · refine (gram_ip s 5 fun (_ : Unit) (x : ℝ × Fin M × Fin M) => x.1 • f+(1-x.1) • ∑ σ, C x.2.1 σ (A x.2.2 σ f)).eq ?_
    --> ⊢ ∀ (i j : ℝ × Fin M × Fin M), kS (((ip s 5) f) f) … … i.1 (↑i.2.1) (↑i.2.2) j.1 ↑j.2.1 ↑j.2.2 = ∑ t, ((ip s 5) (j.1 • f + (1 - j.1) • ∑ σ, (C j.2.1 σ) ((A j.2.2 σ) f))) (i.1 • f + (1 - i.1) • ∑ σ, (C i.2.1 σ) ((A i.2.2 σ) f))
    rintro ⟨a,p,q⟩ ⟨b,t,u⟩
    --> a : ℝ;  p q : Fin M;  b : ℝ;  t u : Fin M
    --> ⊢ kS (((ip s 5) f) f) … … (a, p, q).1 ↑(a, p, q).2.1 ↑(a, p, q).2.2 (b, t, u).1 ↑(b, t, u).2.1 ↑(b, t, u).2.2 = ∑ t_1, ((ip s 5) ((b, t, u).1 • f + (1 - (b, t, u).1) • ∑ σ, (C (b, t, u).2.1 σ) ((A (b, t, u).2.2 σ) f))) ((a, p, q).1 • f + (1 - (a, p, q).1) • ∑ σ, (C (a, p, q).2.1 σ) ((A (a, p, q).2.2 σ) f))
    simp [kS,A,C,l,r,ac,d,sw p q,sw p t,sw p u,sw q t,sw q u,sw t u,δs q.1 p.1,δs t.1 p.1,δs u.1 p.1,δs t.1 q.1,δs u.1 q.1,δs u.1 t.1,Fintype.sum_prod_type] <;> (try simp only [ips]) <;> ring
  --> ⊢ Gram fun x y => kT … (fun p q r t => …) ↑x.1 ↑x.2 ↑y.1 ↑y.2
  · have a := gram_ip s 5 fun σ (x : Fin M × Fin M) => C x.1 σ (A x.2 (!σ) f)
    --> a : Gram fun i j => ∑ t, ((ip s 5) ((C j.1 t) ((A j.2 !t) f))) ((C i.1 t) ((A i.2 !t) f))
    refine ((a.add a).add (gram_ip s 5 fun (_ : Unit) (x : Fin M × Fin M) => C x.1 true (A x.2 true f)-C x.1 false (A x.2 false f))).eq ?_
    --> ⊢ ∀ (i j : Fin M × Fin M), kT … … ↑i.1 ↑i.2 ↑j.1 ↑j.2 = ∑ t, ((ip s 5) ((C j.1 t) ((A j.2 !t) f))) ((C i.1 t) ((A i.2 !t) f)) + ∑ t, ((ip s 5) ((C j.1 t) ((A j.2 !t) f))) ((C i.1 t) ((A i.2 !t) f)) + ∑ t, ((ip s 5) ((C j.1 true) ((A j.2 true) f) - (C j.1 false) ((A j.2 false) f))) ((C i.1 true) ((A i.2 true) f) - (C i.1 false) ((A i.2 false) f))
    rintro ⟨p,q⟩ ⟨t,u⟩
    --> p q t u : Fin M  ⊢ (long)
    simp [kT,A,C,l,r,ac,d,sw p q,sw p t,sw p u,sw q t,sw q u,sw t u,δs q.1 p.1,δs t.1 p.1,δs u.1 p.1,δs t.1 q.1,δs u.1 q.1,δs u.1 t.1,Fintype.sum_prod_type] <;> (try simp only [ips]) <;> ring
  --> ⊢ Gram fun x y => kQ (((ip s 5) f) f) … (fun p q r t => …) ↑x.1 ↑x.2 ↑y.1 ↑y.2
  · refine (gram_ip s 7 fun (σ : Bool × Bool) (x : Fin M × Fin M) => C x.1 σ.1 (C x.2 σ.2 f)).eq ?_
    --> ⊢ ∀ (i j : Fin M × Fin M), kQ (((ip s 5) f) f) … … ↑i.1 ↑i.2 ↑j.1 ↑j.2 = ∑ t, ((ip s 7) ((C j.1 t.1) ((C j.2 t.2) f))) ((C i.1 t.1) ((C i.2 t.2) f))
    rintro ⟨p,q⟩ ⟨t,u⟩
    --> p q t u : Fin M
    --> ⊢ kQ (((ip s 5) f) f) … … ↑(p, q).1 ↑(p, q).2 ↑(t, u).1 ↑(t, u).2 = ∑ t_1, ((ip s 7) ((C (t, u).1 t_1.1) ((C (t, u).2 t_1.2) f))) ((C (p, q).1 t_1.1) ((C (p, q).2 t_1.2) f))
    simp [kQ,A,C,l,r,ac,d,sw p q,sw p t,sw p u,sw q t,sw q u,sw t u,δs q.1 p.1,δs t.1 p.1,δs u.1 p.1,δs t.1 q.1,δs u.1 q.1,δs u.1 t.1,Fintype.sum_prod_type] <;> (try simp only [ips]) <;> ring
  --> ⊢ Gram fun x y => k2 … (fun p q r t => …) x.1 (↑x.2.1) (↑x.2.2.1) (↑x.2.2.2) y.1 ↑y.2.1 ↑y.2.2.1 ↑y.2.2.2
  · refine ((gram_ip s 4 fun σ (x : ℝ × Fin M × Fin M × Fin M) => x.1 • A x.2.1 σ f+(1-x.1) • ∑ τ, C x.2.1 τ (A x.2.2.2 τ (A x.2.2.1 σ f))).add
      (gram_ip s 6 fun σ (x : ℝ × Fin M × Fin M × Fin M) => (1-x.1) • ∑ τ, C x.2.2.1 σ (C x.2.2.2 τ (A x.2.1 τ f)))).eq ?_
    rintro ⟨t,b,i,j⟩ ⟨u,c,k,m⟩
    --> t : ℝ;  b i j : Fin M;  u : ℝ;  c k m : Fin M  ⊢ (long)
    simp [k2,A,C,l,r,ac,d,sw b i,sw b j,sw b c,sw b k,sw b m,sw i j,sw i c,sw i k,sw i m,sw j c,sw j k,sw j m,sw c k,sw c m,sw k m,δs i.1 b.1,δs j.1 b.1,δs c.1 b.1,δs k.1 b.1,δs m.1 b.1,δs j.1 i.1,δs c.1 i.1,δs k.1 i.1,δs m.1 i.1,δs c.1 j.1,δs k.1 j.1,δs m.1 j.1,δs k.1 c.1,δs m.1 c.1,δs m.1 k.1,Fintype.sum_prod_type] <;> (try simp only [ips]) <;> ring
  --> ⊢ Gram fun x y => kZ M … (fun p q r t => …) ↑x ↑y
  · refine (gram_ip s 3 fun (z : Bool × o) (x : Fin M) => an z.2.1 (A x z.1 f)).eq fun p q => ?_
    --> p q : Fin M  ⊢ kZ M … … ↑p ↑q = ∑ t, ((ip s 3) ((an ↑t.2) ((A q t.1) f))) ((an ↑t.2) ((A p t.1) f))
    simp only [Fintype.sum_prod_type,so,kZ,Fintype.sum_bool,sum_add_distrib,A]; norm_num; simp only [ips]; ring
  --> ⊢ Gram fun x y => kY M (((ip s 5) f) f) … (fun p q r t => …) ↑x ↑y
  · refine (gram_ip s 5 fun (z : Bool × o) (x : Fin M) => C x z.1 (an z.2.1 f)).eq fun p q => ?_
    --> p q : Fin M
    --> ⊢ kY M (((ip s 5) f) f) … … ↑p ↑q = ∑ t, ((ip s 5) ((C q t.1) ((an ↑t.2) f))) ((C p t.1) ((an ↑t.2) f))
    have : ∀ (p : Fin M) σ (z : o), an (e p,σ) (an z.1 f) = -an z.1 (an (e p,σ) f) := fun _ _ _ => aa _ _ _
    simp only [C,l,ac,map_sub,r,this,map_neg,LinearMap.neg_apply,neg_neg,map_smul,d,smul_eq_mul,Fintype.sum_prod_type,sum_sub_distrib,← mul_sum,if_true,so,kY,kZ,Fintype.sum_bool,sum_add_distrib,δs q.1]; norm_num; ring
  --> ⊢ Gram fun x y => 2 * δ ↑x ↑y * ((ip s 5) f) f - ∑ σ, ((ip s 4) ((an (e ↑x, σ)) f)) ((an (e ↑y, σ)) f)
  · refine (gram_ip s 6 fun σ (x : Fin M) => C x σ f).eq fun p q => ?_
    --> p q : Fin M
    --> ⊢ 2 * δ ↑p ↑q * ((ip s 5) f) f - ∑ σ, ((ip s 4) ((an (e ↑p, σ)) f)) ((an (e ↑q, σ)) f) = ∑ t, ((ip s 6) ((C q t) f)) ((C p t) f)
    simp [A,C,l,r,ac,d,sw p q,δs q.1 p.1,Fintype.sum_prod_type] <;> (try simp only [ips]) <;> ring
  --> ⊢ Gram fun x y => ∑ σ, ∑ τ, ((ip s 3) ((an (e ↑x.2, τ)) ((an (e ↑x.1, σ)) f))) ((an (e ↑y.2, τ)) ((an (e ↑y.1, σ)) f))
  · refine (gram_ip s 3 fun (σ : Bool × Bool) (x : Fin M × Fin M) => A x.2 σ.2 (A x.1 σ.1 f)).eq fun p q => ?_
    --> p q : Fin M × Fin M
    --> ⊢ ∑ σ, ∑ τ, ((ip s 3) ((an (e ↑p.2, τ)) ((an (e ↑p.1, σ)) f))) ((an (e ↑q.2, τ)) ((an (e ↑q.1, σ)) f)) = ∑ t, ((ip s 3) ((A q.2 t.2) ((A q.1 t.1) f))) ((A p.2 t.2) ((A p.1 t.1) f))
    simp only [Fintype.sum_prod_type,A,ips]
  --> ⊢ ∀ (p q : ℕ), … = ∑ σ, ((ip s 4) ((an (e q, σ)) f)) ((an (e p, σ)) f)
  · intros; /-> ⊢ ∑ σ, ((ip s 4) ((an (e p✝, σ)) f)) ((an (e q✝, σ)) f) = ∑ σ, ((ip s 4) ((an (e q✝, σ)) f)) ((an (e p✝, σ)) f) -/ simp only [ips]
  --> ⊢ ∀ (p q r s_1 : ℕ), ∑ σ, ∑ τ, … ((an (e s_1, τ)) ((an (e r, σ)) f)) = ∑ σ, ∑ τ, ((ip s 3) ((an (e s_1, τ)) ((an (e r, σ)) f))) ((an (e q, τ)) ((an (e p, σ)) f))
  · intros; /-> ⊢ ∑ σ, ∑ τ, ((ip s 3) ((an (e q✝, τ)) ((an (e p✝, σ)) f))) ((an (e s✝, τ)) ((an (e r✝, σ)) f)) = ∑ σ, ∑ τ, ((ip s 3) ((an (e s✝, τ)) ((an (e r✝, σ)) f))) ((an (e q✝, τ)) ((an (e p✝, σ)) f)) -/ simp only [ips]
  --> ⊢ ∀ (p q r s_1 : ℕ), ∑ σ, ∑ τ, … ((an (e s_1, τ)) ((an (e r, σ)) f)) = ∑ σ, ∑ τ, ((ip s 3) ((an (e p, τ)) ((an (e q, σ)) f))) ((an (e r, τ)) ((an (e s_1, σ)) f))
  · intro p q t u; rw [sum_comm]; /-> p q t u : ℕ  ⊢ ∑ y, ∑ x, ((ip s 3) ((an (e q, y)) ((an (e p, x)) f))) ((an (e u, y)) ((an (e t, x)) f)) = ∑ σ, ∑ τ, … ((an (e t, τ)) ((an (e u, σ)) f)) -/ simp only [sw p q,sw t u,map_neg,LinearMap.neg_apply,neg_neg]
end
end

section
open MeasureTheory Real Finset Filter Topology
noncomputable section
abbrev Cf (n : ℕ) := Fin n → Space
def CC {X : Type} [TopologicalSpace X] (f : X → ℝ) := Continuous f ∧ HasCompactSupport f
def cs {n} (x : Space) (y : Cf n) : Cf (n+1) := Fin.cons x y
@[fun_prop] lemma cs_c {n} : Continuous fun z : Space × Cf n => cs z.1 z.2 := by unfold cs; fun_prop
lemma cs_mp (n) : MeasurePreserving (fun z : Space × Cf n => cs z.1 z.2) (volume.prod volume) volume ∧ MeasurableEmbedding (fun z : Space × Cf n => cs z.1 z.2) := by
  have : (fun z : Space × Cf n => cs z.1 z.2) = (MeasurableEquiv.piFinSuccAbove (fun _ => Space) 0).symm := by
    ext1 z; /-> z : Space × Cf n  ⊢ cs z.1 z.2 = (MeasurableEquiv.piFinSuccAbove (fun x => Space) 0).symm z -/ simp [cs,MeasurableEquiv.piFinSuccAbove,Fin.consEquiv]
  --> this : (fun z => cs z.1 z.2) = ⇑(MeasurableEquiv.piFinSuccAbove (fun x => Space) 0).symm
  rw [this]; /-> ⊢ MeasurePreserving (⇑(MeasurableEquiv.piFinSuccAbove (fun x => Space) 0).symm) (volume.prod volume) volume ∧ MeasurableEmbedding ⇑(MeasurableEquiv.piFinSuccAbove (fun x => Space) 0).symm -/ exact ⟨(volume_preserving_piFinSuccAbove _ 0).symm _,MeasurableEquiv.measurableEmbedding _⟩
lemma HI.ofc {n} {f : Cf (n+1) → ℝ} {v} : HI f v ↔ HI (fun z : Space × Cf n => f (cs z.1 z.2)) v := by
  unfold HI; rw [← (cs_mp n).1.integral_comp (cs_mp n).2,← (cs_mp n).1.integrable_comp_emb (cs_mp n).2]; /-> ⊢ Integrable (f ∘ fun z => cs z.1 z.2) (volume.prod volume) ∧ ∫ (x : Space × Cf n), f (cs x.1 x.2) ∂volume.prod volume = v ↔ Integrable (fun z => f (cs z.1 z.2)) volume ∧ ∫ (x : Space × Cf n), (fun z => f (cs z.1 z.2)) x = v -/ rfl
lemma HI.sl {n} {f : Cf (n+1) → ℝ} {v} (h : HI f v) : HI (fun y => ∫ x, f (cs x y)) v := by
  rw [HI.ofc] at h; exact ⟨h.1.integral_prod_right,(integral_prod_symm _ h.1).symm.trans h.2⟩
lemma perm_mp {n} (σ : Equiv.Perm (Fin n)) : MeasurePreserving (fun x : Cf n => x ∘ σ) ∧ MeasurableEmbedding (fun x : Cf n => x ∘ σ) :=
  ⟨(volume_measurePreserving_piCongrLeft (fun _ => Space) σ).symm _,(MeasurableEquiv.piCongrLeft (fun _ => Space) σ).symm.measurableEmbedding⟩
lemma int_perm {n} (σ : Equiv.Perm (Fin n)) (f : Cf n → ℝ) : ∫ x : Cf n, f (x ∘ σ) = ∫ x, f x := (perm_mp σ).1.integral_comp (perm_mp σ).2 f
lemma HI.perm {n} {f : Cf n → ℝ} {v} (h : HI f v) (σ : Equiv.Perm (Fin n)) : HI (fun x : Cf n => f (x ∘ σ)) v :=
  ⟨(perm_mp σ).1.integrable_comp_of_integrable h.1,(int_perm σ f).trans h.2⟩
lemma CC.mul {X : Type} [TopologicalSpace X] {f g : X → ℝ} (h : CC f) (k : Continuous g) : CC fun x => f x*g x := ⟨h.1.mul k,h.2.mul_right⟩
lemma CC.int {n} {f : Cf n → ℝ} (h : CC f) : Integrable f := h.1.integrable_of_hasCompactSupport h.2
lemma CC.add {n} {f g : Cf n → ℝ} (h : CC f) (k : CC g) : CC fun x => f x+g x := ⟨h.1.add k.1,h.2.add k.2⟩
lemma CC.sl {n} {f : Cf (n+1) → ℝ} (h : CC f) (y) : CC fun x => f (cs x y) :=
  ⟨h.1.comp (by fun_prop),.intro (h.2.image (continuous_apply 0)) fun x hx => by_contra fun k => hx ⟨_,subset_tsupport _ k,rfl⟩⟩
def con {n} (e : Space → ℝ) (f : Cf (n+1) → ℝ) (y : Cf n) := ∫ x, e x*f (cs x y)
lemma CC.con {n} {f : Cf (n+1) → ℝ} (h : CC f) {e} (he : MemLp e 2) : CC (con e f) := …  -- left out, as it's proved elsewhere
lemma CC.l2 {f : Space → ℝ} (h : CC f) : MemLp f 2 := h.1.memLp_of_hasCompactSupport h.2
lemma RD.l2 {f} (h : RD f) : MemLp f 2 := (memLp_two_iff_integrable_sq h.1.aestronglyMeasurable).2 (by simpa only [sq] using (h.mr h.pb).int)
lemma psd_fac {n : ℕ} {X : ℕ → ℕ → ℝ} (s : ∀ i j, X i j = X j i) (h : ∀ x : ℕ → ℝ, 0 ≤ ∑ i ∈ range n, ∑ j ∈ range n, x i*X i j*x j) :
    ∃ B : ℕ → Fin n → ℝ, ∀ i j : Fin n, X i j = ∑ k, B i k*B j k := by
  have : (Matrix.of fun i j : Fin n => X i j).PosSemidef := .of_dotProduct_mulVec_nonneg (by ext i j; exact s _ _) fun x => by
    --> x : Fin n → ℝ  ⊢ 0 ≤ star x ⬝ᵥ (Matrix.of fun i j => X ↑i ↑j).mulVec x
    simpa [sum_range,dotProduct,Matrix.mulVec,mul_sum,mul_assoc] using h fun i => if h : i < n then x ⟨i,h⟩ else 0
  open scoped MatrixOrder in obtain ⟨B,e⟩ := CStarAlgebra.nonneg_iff_eq_star_mul_self.1 this.nonneg
  --> B : Matrix (Fin n) (Fin n) ℝ;  e : (Matrix.of fun i j => X ↑i ↑j) = star B * B
  exact ⟨fun i k => if h : i < n then B k ⟨i,h⟩ else 0,fun i j => by simpa [Matrix.mul_apply] using congrFun₂ e i j⟩
def Frame {J : Type} (E : J → Space → ℝ) := (∀ j, MemLp (E j) 2) ∧ ∀ f, CC f → HasSum (fun j => (∫ x, E j x*f x)^2) (∫ x, f x^2)
lemma frame_ex (M : ℕ) [NeZero M] (P : ℕ → HH) (h : ∀ x : ℕ → ℝ, 0 ≤ ∑ i ∈ range M, ∑ j ∈ range M, x i*(Fk.δ i j-bS (P i) (P j))*x j) :
    ∃ (J : Type) (_ : Countable J) (E : J → Space → ℝ) (e : ℕ → J), Frame E ∧ (∀ p q : Fin M, e p = e q ↔ p.1 = q.1) ∧ ∀ p, E (e p) =ᵐ[volume] vl (P (p%M)) := by
  obtain ⟨B,hB⟩ := psd_fac (fun i j => by rw [Fk.δs,bSs]) h
  --> B : ℕ → Fin M → ℝ;  hB : ∀ (i j : Fin M), Fk.δ ↑i ↑j - (bS (P ↑i)) (P ↑j) = ∑ k, B (↑i) k * B (↑j) k
  let W := WithLp 2 (Lp ℝ 2 (volume : Measure Space) × EuclideanSpace ℝ (Fin M))
  have ii : ∀ (g : Lp ℝ 2 (volume : Measure Space)) f (h : MemLp f 2), inner ℝ g (h.toLp f) = ∫ x, g x*f x := fun g f h =>
    integral_congr_ae (h.coeFn_toLp.mono fun x e => by simp [e,mul_comm])
  have i2 : ∀ (g f : Space → ℝ) (k : MemLp g 2) (h : MemLp f 2), inner ℝ (k.toLp g) (h.toLp f) = ∫ x, g x*f x := fun g f k h =>
    (ii _ _ _).trans (integral_congr_ae (k.coeFn_toLp.mono fun x e => by simp [e]))
  let v (i : Fin M) : W := .toLp 2 ((vl_rd (P i)).l2.toLp _,.toLp 2 (B i))
  have o : Orthonormal ℝ v := orthonormal_iff_ite.2 fun i j => by
    --> i j : Fin M  ⊢ inner ℝ (v i) (v j) = if i = j then 1 else 0
    rw [WithLp.prod_inner_apply]; /-> ⊢ inner ℝ (v i).ofLp.1 (v j).ofLp.1 + inner ℝ (v i).ofLp.2 (v j).ofLp.2 = if i = j then 1 else 0 -/ simp [v,i2,← bS_,PiLp.inner_apply,mul_comm (B j _),← hB,Fk.δ,Fin.val_inj]
  obtain ⟨w,b,s,hb⟩ := o.toSubtypeRange.exists_hilbertBasis_extension
  --> w : Set W;  b : HilbertBasis ↑w ℝ W;  s : Set.range v ⊆ w;  hb : ⇑b = Subtype.val
  have : Fact ((2:ENNReal) ≠ ⊤) := ⟨by simp⟩
  have c : Countable w := Pairwise.countable_of_isOpen_disjoint (s := fun i : w => Metric.ball (b i) (1/2)) (fun i j n => Metric.ball_disjoint_ball (by
    --> i j : ↑w;  n : i ≠ j  ⊢ 1 / 2 + 1 / 2 ≤ dist (b i) (b j)
    have := norm_sub_sq_real (b i) (b j)
    --> this : ‖b i - b j‖ ^ 2 = ‖b i‖ ^ 2 - 2 * inner ℝ (b i) (b j) + ‖b j‖ ^ 2
    rw [b.orthonormal.1,b.orthonormal.1,b.orthonormal.2 n] at this
    --> this : ‖b i - b j‖ ^ 2 = 1 ^ 2 - 2 * 0 + 1 ^ 2
    rw [dist_eq_norm]; nlinarith [norm_nonneg (b i-b j)])) (fun _ => Metric.isOpen_ball) fun _ => by simp
  refine ⟨w,c,fun j => j.1.ofLp.1,fun p => ⟨v (Fin.ofNat M p),s ⟨_,rfl⟩⟩,⟨fun j => Lp.memLp _,fun f h => ?_⟩,fun p q => ?_,fun p => (vl_rd _).l2.coeFn_toLp⟩
  --> f : Space → ℝ;  h : CC f
  --> ⊢ HasSum (fun j => (∫ (x : Space), (fun j => ↑↑(↑j).ofLp.1) j x * f x) ^ 2) (∫ (x : Space), f x ^ 2)
  · have := b.hasSum_inner_mul_inner (.toLp 2 (h.l2.toLp f,0)) (.toLp 2 (h.l2.toLp f,0))
    --> this : HasSum (fun i => inner ℝ (WithLp.toLp 2 (MemLp.toLp f ⋯, 0)) (b i) * inner ℝ (b i) (WithLp.toLp 2 (MemLp.toLp f ⋯, 0))) (inner ℝ (WithLp.toLp 2 (MemLp.toLp f ⋯, 0)) (WithLp.toLp 2 (MemLp.toLp f ⋯, 0)))
    simp only [real_inner_comm (b _)] at this
    --> this : HasSum (fun i => … * inner ℝ (b i) (WithLp.toLp 2 (MemLp.toLp f ⋯, 0))) …
    simp only [hb,W,WithLp.prod_inner_apply,inner_zero_right,add_zero,i2] at this
    --> this : HasSum (fun i => inner ℝ (↑i).ofLp.1 (MemLp.toLp f ⋯) * inner ℝ (↑i).ofLp.1 (MemLp.toLp f ⋯)) (∫ (x : Space), f x * f x)
    simpa only [ii,sq] using this
  --> p q : Fin M  ⊢ (fun p => ⟨v (Fin.ofNat M p), ⋯⟩) ↑p = (fun p => ⟨v (Fin.ofNat M p), ⋯⟩) ↑q ↔ ↑p = ↑q
  · simp [o.linearIndependent.injective.eq_iff,Fin.val_inj]
section
variable {J : Type} {E : J → Space → ℝ}
def cf (E : J → Space → ℝ) : (n : ℕ) → (Cf n → ℝ) → (Fin n → J) → ℝ
  | 0,f,_ => f default
  | n+1,f,k => cf E n (con (E (k 0)) f) (Fin.tail k)
lemma int0 (f : Cf 0 → ℝ) : ∫ x, f x = f default := by simp [integral_unique,Measure.real,volume_pi]; congr 1; /-> ⊢ default = fun a => default -/ exact Subsingleton.elim _ _
lemma cf_int (hE : Frame E) {n} {f : Cf n → ℝ} (h : CC f) (k) : HI (fun x => (∏ i, E (k i) (x i))*f x) (cf E n f k) := by
  have I : ∀ n (f : Cf n → ℝ) (k : Fin n → J), CC f → Integrable fun x : Cf n => (∏ i, E (k i) (x i))*f x := fun n f k h => by
    --> f✝ : Cf n✝ → ℝ;  h✝ : CC f✝;  k✝ : Fin n✝ → J
    --> ⊢ Integrable (fun x => (∏ i, E (k i) (x i)) * f x) volume
    refine LocallyIntegrable.integrable_smul_right_of_hasCompactSupport (𝕜 := ℝ) (MemLp.locallyIntegrable (p := 2) ((memLp_two_iff_integrable_sq ?_).2 ?_) (by norm_num)) h.1 h.2
    --> ⊢ AEStronglyMeasurable (fun x => ∏ i, E (k i) (x i)) volume
    · exact Finset.aestronglyMeasurable_fun_prod _ fun i _ => (hE.1 _).1.comp_quasiMeasurePreserving (Measure.quasiMeasurePreserving_eval _ i)
    --> ⊢ Integrable (fun x => (∏ i, E (k i) (x i)) ^ 2) volume
    · simp only [← prod_pow]; /-> ⊢ Integrable (fun x => ∏ x_1, E (k x_1) (x x_1) ^ 2) volume -/ exact Integrable.fintype_prod fun i => (hE.1 (k i)).integrable_sq
  refine ⟨I _ _ _ h,?_⟩
  --> ⊢ ∫ (x : Cf n), (fun x => (∏ i, E (k i) (x i)) * f x) x = cf E n f k
  induction n with
  --> f : Cf 0 → ℝ;  k : Fin 0 → J  ⊢ ∫ (x : Cf 0), (fun x => (∏ i, E (k i) (x i)) * f x) x = cf E 0 f k
  | zero => rw [int0]; /-> ⊢ (∏ i, E (k i) (default i)) * f default = cf E 0 f k -/ simp [cf]
  | succ n ih =>
    --> ih : ∀ {f : Cf n → ℝ}, CC f → ∀ (k : Fin n → J), ∫ (x : Cf n), (fun x => (∏ i, E (k i) (x i)) * f x) x = cf E n f k
    --> f : Cf (n + 1) → ℝ;  k : Fin (n + 1) → J
    --> ⊢ ∫ (x : Cf (n + 1)), (fun x => (∏ i, E (k i) (x i)) * f x) x = cf E (n + 1) f k
    rw [cf,← ih (h.con (hE.1 _)),← (HI.of (I _ _ k h)).sl.2]; congr 1; ext y
    --> y : Cf n
    --> ⊢ (fun y => ∫ (x : Space), (∏ i, E (k i) (cs x y i)) * f (cs x y)) y = (fun x => (∏ i, E (Fin.tail k i) (x i)) * con (E (k 0)) f x) y
    simp only [_root_.con]; rw [← integral_const_mul]; congr 1; ext x; simp [Fin.prod_univ_succ,cs,Fin.tail]; /-> x : Space  ⊢ (E (k 0) x * ∏ x, E (k x.succ) (y x)) * f (Fin.cons x y) = (∏ x, E (k x.succ) (y x)) * (E (k 0) x * f (Fin.cons x y)) -/ ring
variable [Countable J]
lemma pars (hE : Frame E) {n} {f : Cf n → ℝ} (h : CC f) : HasSum (fun k => cf E n f k^2) (∫ x, f x^2) := by
  have sq' : ∀ n (f : Cf n → ℝ), CC f → Integrable fun x => f x^2 := fun n f h => by simpa only [sq] using (h.mul h.1).int
  induction n with
  --> f : Cf 0 → ℝ  ⊢ HasSum (fun k => cf E 0 f k ^ 2) (∫ (x : Cf 0), f x ^ 2)
  | zero => rw [int0]; /-> ⊢ HasSum (fun k => cf E 0 f k ^ 2) (f default ^ 2) -/ exact hasSum_unique (fun k => cf E 0 f k^2)
  | succ n ih =>
    --> ih : ∀ {f : Cf n → ℝ}, CC f → HasSum (fun k => cf E n f k ^ 2) (∫ (x : Cf n), f x ^ 2)
    --> f : Cf (n + 1) → ℝ  ⊢ HasSum (fun k => cf E (n + 1) f k ^ 2) (∫ (x : Cf (n + 1)), f x ^ 2)
    have s := (HI.of (sq' _ _ h)).sl
    --> s : HI (fun y => ∫ (x : Space), f (cs x y) ^ 2) (∫ (x : Cf (n + 1)), f x ^ 2)
    have p := fun y => hE.2 _ (h.sl y)
    --> p : ∀ (y : Cf n), HasSum (fun j => (∫ (x : Space), E j x * f (cs x y)) ^ 2) (∫ (x : Space), f (cs x y) ^ 2)
    have c := fun j => h.con (hE.1 j)
    --> c : ∀ (j : J), CC (con (E j) f)
    have a : HasSum (fun j => ∫ y, con (E j) f y^2) (∫ x, f x^2) := by
      rw [← s.2]
      --> ⊢ HasSum (fun j => ∫ (y : Cf n), con (E j) f y ^ 2) (∫ (x : Cf n), (fun y => ∫ (x : Space), f (cs x y) ^ 2) x)
      exact hasSum_integral_of_dominated_convergence (fun j y => con (E j) f y^2) (fun j => (sq' _ _ (c j)).1) (by simp) (.of_forall fun y => (p y).summable) (s.1.congr (.of_forall fun y => (p y).tsum_eq.symm)) (.of_forall p)
    rw [← (Fin.consEquiv fun _ => J).hasSum_iff]
    --> ⊢ HasSum ((fun k => cf E (n + 1) f k ^ 2) ∘ ⇑(Fin.consEquiv fun x => J)) (∫ (x : Cf (n + 1)), f x ^ 2)
    have b : Summable fun z : J × (Fin n → J) => cf E n (con (E z.1) f) z.2^2 := (summable_prod_of_nonneg fun _ => sq_nonneg _).2 ⟨fun j => (ih (c j)).summable,a.summable.congr fun j => (ih (c j)).tsum_eq.symm⟩
    rw [a.unique (b.hasSum.prod_fiberwise fun j => ih (c j))]; /-> ⊢ HasSum … (∑' (b : J × (Fin n → J)), cf E n (con (E b.1) f) b.2 ^ 2) -/ exact b.hasSum
lemma pars2 (hE : Frame E) {n} {f g : Cf n → ℝ} (h : CC f) (k : CC g) : HasSum (fun k => cf E n f k*cf E n g k) (∫ x, f x*g x) := by
  have e : ∀ j, cf E n (fun x => f x+g x) j = cf E n f j+cf E n g j := fun j => by
    --> j : Fin n → J  ⊢ cf E n (fun x => f x + g x) j = cf E n f j + cf E n g j
    rw [← (cf_int hE (h.add k) j).2]; simp only [mul_add]; /-> ⊢ ∫ (x : Cf n), (∏ i, E (j i) (x i)) * f x + (∏ i, E (j i) (x i)) * g x = cf E n f j + cf E n g j -/ exact ((cf_int hE h j).add (cf_int hE k j)).2
  have i : ∀ f : Cf n → ℝ, CC f → HI (fun x => f x^2) _ := fun f h => .of (by simpa only [sq] using (h.mul h.1).int)
  --> i : ∀ (f : Cf n → ℝ), CC f → HI (fun x => f x ^ 2) (∫ (x : Cf n), f x ^ 2)
  rw [(((((i _ (h.add k)).sub (i _ h)).sub (i _ k)).cm (1/2)).eq (g := fun x => f x*g x) (fun x => by ring) rfl).2]
  --> ⊢ HasSum (fun k => cf E n f k * cf E n g k) (1 / 2 * (((∫ (x : Cf n), (fun x => f x + g x) x ^ 2) - ∫ (x : Cf n), f x ^ 2) - ∫ (x : Cf n), g x ^ 2))
  exact ((((pars hE (h.add k)).sub (pars hE h)).sub (pars hE k)).mul_left (1/2)).congr_fun fun j => by rw [e]; /-> j : Fin n → J  ⊢ cf E n f j * cf E n g j = 1 / 2 * ((cf E n f j + cf E n g j) ^ 2 - cf E n f j ^ 2 - cf E n g j ^ 2) -/ ring
end
abbrev Sp (n : ℕ) := (Fin n → Bool) → Cf n → ℝ
def sip {n} (f g : Sp n) := ∑ s, ∫ x, f s x*g s x
def sa {n} (e : Space → ℝ) (σ : Bool) (f : Sp (n+1)) : Sp n := fun s => con e (f (Fin.cons σ s))
def SAS {n} (f : Sp n) := ∀ (i j : Fin n), i ≠ j → ∀ s x, f (s ∘ Equiv.swap i j) (x ∘ Equiv.swap i j) = -f s x
lemma sum_cons' {n} (F : (Fin (n+1) → Bool) → ℝ) : ∑ s, F s = ∑ σ, ∑ s, F (Fin.cons σ s) := by
  rw [← (Fin.consEquiv fun _ => Bool).sum_comp,Fintype.sum_prod_type]; rfl
open Fk in
lemma rep_sp (M : ℕ) [NeZero M] (P : ℕ → HH) (h : ∀ x : ℕ → ℝ, 0 ≤ ∑ i ∈ range M, ∑ j ∈ range M, x i*(Fk.δ i j-bS (P i) (P j))*x j) (f : Sp 5) (c : ∀ s, CC (f s)) (as : SAS f) :
    NRep M (sip f f) (fun p q => ∑ σ, 5*sip (sa (vl (P (p%M))) σ f) (sa (vl (P (q%M))) σ f))
      (fun p q r t => ∑ σ, ∑ τ, 20*sip (sa (vl (P (q%M))) τ (sa (vl (P (p%M))) σ f)) (sa (vl (P (t%M))) τ (sa (vl (P (r%M))) σ f))) := by
  classical
  obtain ⟨J,_,E,e,hE,inj,ae⟩ := frame_ex M P h
  --> J : Type;  w✝ : Countable J;  E : J → Space → ℝ;  e : ℕ → J;  hE : Frame E
  --> inj : ∀ (p q : Fin M), e ↑p = e ↑q ↔ ↑p = ↑q;  ae : ∀ (p : ℕ), E (e p) =ᵐ[volume] vl (P (p % M))
  have se : ∀ n p, @sa n (vl (P (p%M))) = sa (E (e p)) := fun n p => by
    --> n p : ℕ  ⊢ sa (vl (P (p % M))) = sa (E (e p))
    ext σ f s y; /-> c : ∀ (s : Fin 5 → Bool), CC (f✝ s);  as : SAS f✝;  σ : Bool;  f : Sp (n + 1);  s : Fin n → Bool;  y : Cf n  ⊢ sa (vl (P (p % M))) σ f s y = sa (E (e p)) σ f s y -/ exact integral_congr_ae ((ae p).mono fun x h => by simp only [h])
  simp only [se]
  --> ⊢ NRep M (sip f f) (fun p q => ∑ x, 5 * sip (sa (E (e p)) x f) (sa (E (e q)) x f)) fun p q r t => ∑ x, ∑ x_1, 20 * sip (sa (E (e q)) x_1 (sa (E (e p)) x f)) (sa (E (e t)) x_1 (sa (E (e r)) x f))
  let R n (v : V (J × Bool)) (f : Sp n) := (∀ s, CC (f s)) ∧ ∀ k : Fin n → J × Bool, v.1 (List.ofFn k) = √120*cf E n (f fun i => (k i).2) fun i => (k i).1
  have Ra : ∀ {n v f} j σ, R (n+1) v f → R n (an (j,σ) v) (sa (E j) σ f) := fun {n v f} j σ h => ⟨fun s => (h.1 _).con (hE.1 _),fun k => by
    --> c : ∀ (s : Fin 5 → Bool), CC (f✝ s);  as : SAS f✝;  n : ℕ;  v : V (J × Bool);  f : Sp (n + 1);  j : J
    --> σ : Bool;  h : R (n + 1) v f;  k : Fin n → J × Bool
    --> ⊢ ↑((an (j, σ)) v) (List.ofFn k) = √120 * cf E n (sa (E j) σ f fun i => (k i).2) fun i => (k i).1
    have := h.2 (Fin.cons (j,σ) k)
    --> this : ↑v (List.ofFn (Fin.cons (j, σ) k)) = √120 * cf E (n + 1) (f fun i => (Fin.cons (j, σ) k i).2) fun i => (Fin.cons (j, σ) k i).1
    rw [List.ofFn_cons,show (fun i => ((Fin.cons (j,σ) k : Fin (n+1) → J × Bool) i).2) = _ from Fin.comp_cons Prod.snd (j,σ) k] at this; /-> this : ↑v ((j, σ) :: List.ofFn k) = √120 * cf E (n + 1) (f (Fin.cons (j, σ).2 (Prod.snd ∘ k))) fun i => (Fin.cons (j, σ) k i).1 -/ exact this⟩
  have Rs : ∀ (s : Finset J) n v w f g, R n v f → R n w g → ip (s ×ˢ univ) n v w = 120/n.factorial*∑ σ, ∑ k ∈ Fintype.piFinset fun _ => s, cf E n (f σ) k*cf E n (g σ) k := by
    intro s n; induction n with
    | zero =>
      --> s : Finset J
      --> ⊢ ∀ (v w : V (J × Bool)) (f g : Sp 0), R 0 v f → R 0 w g → ((ip (s ×ˢ univ) 0) v) w = 120 / ↑(Nat.factorial 0) * ∑ σ, ∑ k ∈ Fintype.piFinset fun x => s, cf E 0 (f σ) k * cf E 0 (g σ) k
      intro v w f g a b
      --> c : ∀ (s : Fin 5 → Bool), CC (f✝ s);  as : SAS f✝;  v w : V (J × Bool);  f g : Sp 0;  a : R 0 v f
      --> b : R 0 w g
      have a := a.2 default; have b := b.2 default
      --> a : ↑v (List.ofFn default) = √120 * cf E 0 (f fun i => (default i).2) fun i => (default i).1
      --> b : ↑w (List.ofFn default) = √120 * cf E 0 (g fun i => (default i).2) fun i => (default i).1
      rw [List.ofFn_zero] at a b
      --> a : ↑v [] = √120 * cf E 0 (f fun i => (default i).2) fun i => (default i).1
      --> b : ↑w [] = √120 * cf E 0 (g fun i => (default i).2) fun i => (default i).1
      show v.1 []*w.1 [] = _
      --> ⊢ ↑v [] * ↑w [] = …
      rw [a,b,mul_mul_mul_comm]; simp [cf]; /-> ⊢ ((f (fun i => (default i).2) fun a => default) * g (fun i => (default i).2) fun a => default) = (f default fun a => default) * g default fun a => default -/ congr <;> exact Subsingleton.elim _ _
    | succ n ih =>
      --> s : Finset J;  n : ℕ
      --> ih : ∀ (v w : V (J × Bool)) (f g : Sp n), R n v f → R n w g → ((ip (s ×ˢ univ) n) v) w = 120 / ↑n.factorial * ∑ σ, ∑ k ∈ Fintype.piFinset fun x => s, cf E n (f σ) k * cf E n (g σ) k
      --> ⊢ ∀ (v w : V (J × Bool)) (f g : Sp (n + 1)), R (n + 1) v f → R (n + 1) w g → ((ip (s ×ˢ univ) (n + 1)) v) w = 120 / ↑(n + 1).factorial * ∑ σ, ∑ k ∈ Fintype.piFinset fun x => s, cf E (n + 1) (f σ) k * cf E (n + 1) (g σ) k
      intro v w f g a b
      --> c : ∀ (s : Fin 5 → Bool), CC (f✝ s);  as : SAS f✝;  v w : V (J × Bool);  f g : Sp (n + 1)
      --> a : R (n + 1) v f;  b : R (n + 1) w g
      have : ∀ F : (Fin (n+1) → J) → ℝ, ∑ k ∈ Fintype.piFinset fun _ => s, F k = ∑ j ∈ s, ∑ k ∈ Fintype.piFinset fun _ => s, F (Fin.cons j k) := fun F => by
        --> F : (Fin (n + 1) → J) → ℝ
        --> ⊢ ∑ k ∈ Fintype.piFinset fun x => s, F k = ∑ j ∈ s, ∑ k ∈ Fintype.piFinset fun x => s, F (Fin.cons j k)
        rw [← sum_product']; /-> ⊢ ∑ k ∈ Fintype.piFinset fun x => s, F k = ∑ x ∈ s ×ˢ Fintype.piFinset fun x => s, F (Fin.cons x.1 x.2) -/ exact (sum_equiv (Fin.consEquiv fun _ => J) (by simp [Fin.forall_fin_succ]) fun _ _ => rfl).symm
      --> this : ∀ (F : (Fin (n + 1) → J) → ℝ), ∑ k ∈ Fintype.piFinset fun x => s, F k = ∑ j ∈ s, ∑ k ∈ Fintype.piFinset fun x => s, F (Fin.cons j k)
      simp only [ipS,sum_product,ih _ _ _ _ (Ra _ _ a) (Ra _ _ b),← mul_sum,sum_cons',this,← sum_comm (s := s) (t := univ),cf,Fin.cons_zero,Fin.tail_cons,sa,Nat.factorial_succ]
      --> ⊢ (↑n + 1)⁻¹ * (120 / ↑n.factorial * ∑ x ∈ s, ∑ x_1, ∑ x_2, ∑ x_3 ∈ Fintype.piFinset fun x => s, cf E n (con (E x) (f (Fin.cons x_1 x_2))) x_3 * cf E n (con (E x) (g (Fin.cons x_1 x_2))) x_3) = 120 / ↑((n + 1) * n.factorial) * ∑ x ∈ s, ∑ y, ∑ y_1, ∑ x_1 ∈ Fintype.piFinset fun x => s, cf E n (con (E x) (f (Fin.cons y y_1))) x_1 * cf E n (con (E x) (g (Fin.cons y y_1))) x_1
      push_cast; /-> ⊢ … = 120 / ((↑n + 1) * ↑n.factorial) * … -/ field_simp
  --> Rs : ∀ (s : Finset J) (n : ℕ) (v w : V (J × Bool)) (f g : Sp n), R n v f → R n w g → ((ip (s ×ˢ univ) n) v) w = 120 / ↑n.factorial * ∑ σ, ∑ k ∈ Fintype.piFinset fun x => s, cf E n (f σ) k * cf E n (g σ) k
  have T : ∀ {n v w f g} (c : ℝ), R n v f → R n w g → c = 120/n.factorial → Tendsto (fun s : Finset J => ip (s ×ˢ univ) n v w) atTop (𝓝 (c*sip f g)) := by
    rintro n v w f g _ a b rfl
    --> c : ∀ (s : Fin 5 → Bool), CC (f✝ s);  as : SAS f✝;  n : ℕ;  v w : V (J × Bool);  f g : Sp n
    --> a : R n v f;  b : R n w g
    --> ⊢ Tendsto (fun s => ((ip (s ×ˢ univ) n) v) w) atTop (𝓝 (120 / ↑n.factorial * sip f g))
    simp only [Rs _ _ _ _ _ _ a b]
    --> ⊢ Tendsto (fun s => 120 / ↑n.factorial * ∑ σ, ∑ k ∈ Fintype.piFinset fun x => s, cf E n (f σ) k * cf E n (g σ) k) atTop (𝓝 (120 / ↑n.factorial * sip f g))
    refine (tendsto_finsetSum _ fun σ _ => Tendsto.comp (pars2 hE (a.1 σ) (b.1 σ)) (tendsto_atTop_finset_of_monotone (fun s t h => Fintype.piFinset_subset _ _ fun _ => h) fun k => ⟨univ.image k,by simp⟩)).const_mul _
  obtain ⟨v,r⟩ : ∃ v, R 5 v f := by
    let F (k : Fin 5 → J × Bool) := √120*cf E 5 (f fun i => (k i).2) fun i => (k i).1
    have Fs : ∀ i j, i ≠ j → ∀ k l, l = k ∘ Equiv.swap i j → F l = -F k := by
      rintro i j n k _ rfl
      --> i j : Fin 5;  n : i ≠ j;  k : Fin 5 → J × Bool  ⊢ F (k ∘ ⇑(Equiv.swap i j)) = -F k
      simp only [F,← (cf_int hE (c _) _).2]
      --> ⊢ √120 * ∫ (x : Cf 5), (∏ i_1, E ((k ∘ ⇑(Equiv.swap i j)) i_1).1 (x i_1)) * f (fun i_1 => ((k ∘ ⇑(Equiv.swap i j)) i_1).2) x = -(√120 * ∫ (x : Cf 5), (∏ i, E (k i).1 (x i)) * f (fun i => (k i).2) x)
      rw [← int_perm (Equiv.swap i j),← mul_neg,← integral_neg]; congr 2; ext x
      --> x : Cf 5
      --> ⊢ (∏ i_1, E ((k ∘ ⇑(Equiv.swap i j)) i_1).1 ((x ∘ ⇑(Equiv.swap i j)) i_1)) * f … (x ∘ ⇑(Equiv.swap i j)) = -((∏ i, E (k i).1 (x i)) * f (fun i => (k i).2) x)
      rw [← mul_neg,← as i j n,← Equiv.prod_comp (Equiv.swap i j) fun i => E (k i).1 (x i)]; /-> ⊢ … = (∏ i_1, E (k ((Equiv.swap i j) i_1)).1 (x ((Equiv.swap i j) i_1))) * f ((fun i => (k i).2) ∘ ⇑(Equiv.swap i j)) (x ∘ ⇑(Equiv.swap i j)) -/ rfl
    refine ⟨⟨fun l => if h : l.length = 5 then F fun i => l[i.1] else 0,fun l p q m => ?_⟩,c,fun k => ?_⟩
    --> l : List (J × Bool);  p q : J × Bool;  m : List (J × Bool)
    --> ⊢ (fun l => if h : l.length = 5 then F fun i => l[↑i] else 0) (l ++ p :: q :: m) = -(fun l => if h : l.length = 5 then F fun i => l[↑i] else 0) (l ++ q :: p :: m)
    · by_cases h : l.length+(m.length+1+1) = 5
      --> h : l.length + (m.length + 1 + 1) = 5
      · simp only [List.length_append,List.length_cons,h,dite_true]
        --> ⊢ (F fun i => (l ++ p :: q :: m)[↑i]) = -F fun i => (l ++ q :: p :: m)[↑i]
        apply Fs ⟨l.length,by omega⟩ ⟨l.length+1,by omega⟩ (by simp)
        --> ⊢ (fun i => (l ++ p :: q :: m)[↑i]) = (fun i => (l ++ q :: p :: m)[↑i]) ∘ ⇑(Equiv.swap ⟨l.length, ⋯⟩ ⟨l.length + 1, ⋯⟩)
        ext1 i; simp only [Function.comp,Equiv.swap_apply_def,Fin.ext_iff]; /-> i : Fin 5  ⊢ (l ++ p :: q :: m)[↑i] = (l ++ q :: p :: m)[↑(if ↑i = l.length then ⟨l.length + 1, ⋯⟩ else if ↑i = l.length + 1 then ⟨l.length, ⋯⟩ else i)] -/ grind
      --> h : ¬l.length + (m.length + 1 + 1) = 5
      · simp [h]
    --> k : Fin 5 → J × Bool
    --> ⊢ ↑⟨fun l => if h : l.length = 5 then F fun i => l[↑i] else 0, ⋯⟩ (List.ofFn k) = √120 * cf E 5 (f fun i => (k i).2) fun i => (k i).1
    · simp only [List.length_ofFn,dite_true,List.getElem_ofFn]; /-> ⊢ (F fun i => k ⟨↑i, ⋯⟩) = √120 * cf E 5 (f fun i => (k i).2) fun i => (k i).1 -/ rfl
  have t0 := T 1 r r (by norm_num [Nat.factorial]); rw [one_mul] at t0
  --> t0 : Tendsto (fun s => ((ip (s ×ˢ univ) 5) v) v) atTop (𝓝 (sip f f))
  have t1 := tendsto_pi_nhds.2 fun p => tendsto_pi_nhds.2 fun q => tendsto_finsetSum univ fun σ _ => T 5 (Ra (e p) σ r) (Ra (e q) σ r) (by norm_num [Nat.factorial])
  --> t1 : Tendsto (fun i p q => ∑ c, ((ip (i ×ˢ univ) 4) ((an (e p, c)) v)) ((an (e q, c)) v)) atTop (𝓝 fun p q => ∑ c, 5 * sip (sa (E (e p)) c f) (sa (E (e q)) c f))
  have t2 := tendsto_pi_nhds.2 fun p => tendsto_pi_nhds.2 fun q => tendsto_pi_nhds.2 fun t => tendsto_pi_nhds.2 fun u => tendsto_finsetSum univ fun σ _ => tendsto_finsetSum univ fun τ _ =>
    T 20 (Ra (e q) τ (Ra (e p) σ r)) (Ra (e u) τ (Ra (e t) σ r)) (by norm_num [Nat.factorial])
  --> t2 : Tendsto (fun i p q t u => ∑ c, ∑ c_1, ((ip (i ×ˢ univ) 3) ((an (e q, c_1)) ((an (e p, c)) v))) ((an (e u, c_1)) ((an (e t, c)) v))) atTop (𝓝 fun p q t u => ∑ c, ∑ c_1, 20 * sip (sa (E (e q)) c_1 (sa (E (e p)) c f)) (sa (E (e u)) c_1 (sa (E (e t)) c f)))
  have cl : IsClosed {z : ℝ × R2 × R4 | NRep M z.1 z.2.1 z.2.2} := by
    simp only [nRep_iff,Gram,Set.setOf_and,Set.setOf_forall,kS,kT,kQ,k2,kY,kZ]
    repeat' first | with_reducible apply IsClosed.inter | (with_reducible apply isClosed_iInter; intro _)
    --> i✝¹ : ℕ → ℝ × Fin M × Fin M;  i✝ : ℕ → ℝ
    --> ⊢ IsClosed {x | 0 ≤ ∑ i ∈ range i✝², ∑ j ∈ range i✝², i✝ i * i✝ j * ((i✝¹ i).1 * (i✝¹ j).1 * x.1 + (i✝¹ i).1 * (1 - (i✝¹ j).1) * x.2.1 ↑(i✝¹ j).2.1 ↑(i✝¹ j).2.2 + (1 - (i✝¹ i).1) * (i✝¹ j).1 * x.2.1 ↑(i✝¹ i).2.1 ↑(i✝¹ i).2.2 + (1 - (i✝¹ i).1) * (1 - (i✝¹ j).1) * (δ ↑(i✝¹ i).2.1 ↑(i✝¹ j).2.1 * x.2.1 ↑(i✝¹ i).2.2 ↑(i✝¹ j).2.2 + x.2.2 ↑(i✝¹ i).2.2 ↑(i✝¹ j).2.1 ↑(i✝¹ i).2.1 ↑(i✝¹ j).2.2))}
    all_goals first | with_reducible apply isClosed_le | with_reducible apply isClosed_eq
    --> ⊢ Continuous fun b => 0
    all_goals fun_prop
  exact cl.mem_of_tendsto (t0.prodMk_nhds (t1.prodMk_nhds t2)) ((eventually_ge_atTop ((range M).image e)).mono fun s hs =>
    rep_fock M (s ×ˢ univ) e inj (fun p σ => by simpa using hs (mem_image_of_mem e (mem_range.2 p.2))) v)
end
end

section
open MeasureTheory Real Finset Filter Topology
noncomputable section
lemma cs2_mp : MeasurePreserving (fun z : (Space × Space) × Cf 3 => cs z.1.1 (cs z.1.2 z.2)) (volume.prod volume) volume ∧ MeasurableEmbedding (fun z : (Space × Space) × Cf 3 => cs z.1.1 (cs z.1.2 z.2)) :=
  ⟨((cs_mp 4).1.comp ((MeasurePreserving.id volume).prod (cs_mp 3).1)).comp (measurePreserving_prodAssoc volume volume volume),
   ((cs_mp 4).2.comp (MeasurableEmbedding.id.prodMap (cs_mp 3).2)).comp MeasurableEquiv.prodAssoc.measurableEmbedding⟩
lemma HI.ofc2 {f : Cf 5 → ℝ} {v} : HI f v ↔ HI (fun z : (Space × Space) × Cf 3 => f (cs z.1.1 (cs z.1.2 z.2))) v := by
  unfold HI; rw [← cs2_mp.1.integral_comp cs2_mp.2,← cs2_mp.1.integrable_comp_emb cs2_mp.2]; /-> ⊢ Integrable (f ∘ fun z => cs z.1.1 (cs z.1.2 z.2)) (volume.prod volume) ∧ ∫ (x : (Space × Space) × Cf 3), f (cs x.1.1 (cs x.1.2 x.2)) ∂volume.prod volume = v ↔ Integrable … volume ∧ ∫ (x : (Space × Space) × Cf 3), (fun z => f (cs z.1.1 (cs z.1.2 z.2))) x = v -/ rfl
lemma HI.pi {n} {f : Fin n → Space → ℝ} {v : Fin n → ℝ} (h : ∀ i, HI (f i) (v i)) : HI (fun x : Cf n => ∏ i, f i (x i)) (∏ i, v i) := …  -- left out, as it's much like another proof
def px (i j : Fin 5) (v : Fin 5 → ℝ) := ∏ r, if r=i ∨ r=j then 1 else v r
lemma px1 (i a) (v : Fin 5 → ℝ) : ∏ r, (if r=i then a else v r) = a*px i i v := by fin_cases i <;> simp [px,Fin.prod_univ_five] <;> ring
lemma px1' (i) (v : Fin 5 → ℝ) : ∏ r, v r = v i*px i i v := by fin_cases i <;> simp [px,Fin.prod_univ_five] <;> ring
lemma pxp (σ : Equiv.Perm (Fin 5)) (i j v) : px (σ i) (σ j) v = px i j fun r => v (σ r) := by
  unfold px; rw [← Equiv.prod_comp σ]; /-> ⊢ (∏ i_1, if σ i_1 = σ i ∨ σ i_1 = σ j then 1 else v (σ i_1)) = ∏ r, if r = i ∨ r = j then 1 else (fun r => v (σ r)) r -/ simp
lemma HI.p1 {f : Fin 5 → Space → ℝ} {v : Fin 5 → ℝ} (h : ∀ i, HI (f i) (v i)) {g : Space → ℝ} {w} (k : HI g w) (i) : HI (fun x : Cf 5 => g (x i)*px i i fun r => f r (x r)) (w*px i i v) := by
  simp only [← px1]
  --> ⊢ HI (fun x => ∏ r, if r = i then g (x i) else f r (x r)) (∏ r, if r = i then w else v r)
  refine (HI.pi (f := fun r x => if r=i then g x else f r x) fun r => by split_ifs; exacts [k,h r]).eq (fun x => prod_congr rfl fun r _ => by split_ifs with e <;> simp [e]) (v := ∏ r, if r=i then w else v r) rfl
lemma ex_perm {i j : Fin 5} (h : i ≠ j) : ∃ σ : Equiv.Perm (Fin 5), σ 0 = i ∧ σ 1 = j :=
  ⟨Equiv.swap 0 i*Equiv.swap 1 (Equiv.swap 0 i j),by revert i j; decide⟩
lemma HI.p2 {f : Fin 5 → Space → ℝ} {v : Fin 5 → ℝ} (h : ∀ i, HI (f i) (v i)) {i j w} (n : i ≠ j) (k : HI (fun z : Space × Space => f i z.1*f j z.2*krn 0 ‖z.1-z.2‖) w) :
    HI (fun x : Cf 5 => (∏ r, f r (x r))*‖x i-x j‖⁻¹) (w*px i j v) := by
  obtain ⟨σ,rfl,rfl⟩ := ex_perm n
  --> σ : Equiv.Perm (Fin 5);  n : σ 0 ≠ σ 1
  --> k : HI (fun z => f (σ 0) z.1 * f (σ 1) z.2 * krn 0 ‖z.1 - z.2‖) w
  --> ⊢ HI (fun x => (∏ r, f r (x r)) * ‖x (σ 0) - x (σ 1)‖⁻¹) (w * px (σ 0) (σ 1) v)
  have p := HI.pi fun r : Fin 3 => h (σ r.succ.succ)
  --> p : HI (fun x => ∏ i, f (σ i.succ.succ) (x i)) (∏ i, v (σ i.succ.succ))
  have : HI (fun x : Cf 5 => (∏ r, f (σ r) (x r))*‖x 0-x 1‖⁻¹) (w*px (σ 0) (σ 1) v) := by
    rw [HI.ofc2]
    --> ⊢ HI (fun z => (∏ r, f (σ r) (cs z.1.1 (cs z.1.2 z.2) r)) * ‖cs z.1.1 (cs z.1.2 z.2) 0 - cs z.1.1 (cs z.1.2 z.2) 1‖⁻¹) (w * px (σ 0) (σ 1) v)
    refine HI.eq (HI.of (X := (Space × Space) × Cf 3) (k.1.mul_prod p.1)) (fun z => ?_) ?_
    --> z : (Space × Space) × Cf 3
    --> ⊢ … = f (σ 0) z.1.1 * f (σ 1) z.1.2 * krn 0 ‖z.1.1 - z.1.2‖ * ∏ i, f (σ i.succ.succ) (z.2 i)
    · simp only [Fin.prod_univ_succ (n := 4),Fin.prod_univ_succ (n := 3),cs,Fin.cons_succ]; simp [krn]; /-> ⊢ f (σ 0) z.1.1 * (f (σ 1) z.1.2 * ∏ x, f (σ x.succ.succ) (z.2 x)) * ‖z.1.1 - z.1.2‖⁻¹ = f (σ 0) z.1.1 * f (σ 1) z.1.2 * ‖z.1.1 - z.1.2‖⁻¹ * ∏ x, f (σ x.succ.succ) (z.2 x) -/ ring
    --> ⊢ w * px (σ 0) (σ 1) v = ∫ (x : (Space × Space) × Cf 3), f (σ 0) x.1.1 * f (σ 1) x.1.2 * krn 0 ‖x.1.1 - x.1.2‖ * ∏ i, f (σ i.succ.succ) (x.2 i)
    · refine Eq.trans ?_ (integral_prod_mul (fun z : Space × Space => f (σ 0) z.1*f (σ 1) z.2*krn 0 ‖z.1-z.2‖) fun x : Cf 3 => ∏ r : Fin 3, f (σ r.succ.succ) (x r)).symm
      --> ⊢ w * px (σ 0) (σ 1) v = (∫ (x : Space × Space), f (σ 0) x.1 * f (σ 1) x.2 * krn 0 ‖x.1 - x.2‖ ∂volume) * ∫ (y : Cf 3), ∏ r, f (σ r.succ.succ) (y r) ∂volume
      rw [k.2,p.2,pxp]; /-> ⊢ (w * px 0 1 fun r => v (σ r)) = w * ∏ i, v (σ i.succ.succ) -/ simp [px,Fin.prod_univ_succ]
  exact (this.perm σ).eq (fun x => by rw [← Equiv.prod_comp σ]; rfl) rfl
lemma CC.iw {f w : Cf 5 → ℝ} (h : CC f) (k : Integrable fun x : Cf 5 => (∏ r, gs 1 0 (x r))*w x) : Integrable fun x => f x*w x := by
  have p : ∀ x : Cf 5, ∏ r, gs 1 0 (x r) ≠ 0 := fun x => (prod_pos fun _ _ => gs0 _ _ _).ne'
  have c := h.mul (Continuous.inv₀ (by fun_prop) p)
  --> c : CC fun x => f x * (fun x => ∏ r, gs 1 0 (x r))⁻¹ x
  obtain ⟨C,b⟩ := c.1.bounded_above_of_compact_support c.2
  --> C : ℝ;  b : ∀ (x : Cf 5), ‖f x * (fun x => ∏ r, gs 1 0 (x r))⁻¹ x‖ ≤ C
  exact (k.bdd_mul c.1.aestronglyMeasurable (.of_forall b)).congr (.of_forall fun x => by have := p x; simp; /-> x : Cf 5;  this : ∏ r, gs 1 0 (x r) ≠ 0  ⊢ f x * (∏ r, gs 1 0 (x r))⁻¹ * ((∏ r, gs 1 0 (x r)) * w x) = f x * w x -/ field_simp)
def Ue (L : List (ℝ × Space)) (x : Space) := (L.map fun n => n.1/‖x-n.2‖).sum
lemma CC.iU {f : Cf 5 → ℝ} (h : CC f) (L i) : Integrable fun x => f x*Ue L (x i) := by
  have : Integrable fun x => gs 1 0 x*Ue L x := by
    induction L with
    --> ⊢ Integrable (fun x => gs 1 0 x * Ue [] x) volume
    | nil => simp [Ue]
    --> a : ℝ × Space;  ih : Integrable (fun x => gs 1 0 x * Ue L x) volume
    --> ⊢ Integrable (fun x => gs 1 0 x * Ue (a :: L) x) volume
    | cons a L ih => exact ((((gs_rd one_pos 0).intr a.2).const_mul a.1).add ih).congr (.of_forall fun x => by simp [Ue,rr]; /-> x : Space  ⊢ a.1 * (gs 1 0 x / ‖x - a.2‖) + gs 1 0 x * (List.map (fun n => n.1 / ‖x - n.2‖) L).sum = gs 1 0 x * (a.1 / ‖x - a.2‖ + (List.map (fun n => n.1 / ‖x - n.2‖) L).sum) -/ ring)
  exact h.iw ((HI.p1 (fun _ => .of (gs_rd one_pos 0).int) (.of this) i).eq (fun x => by rw [px1' i]; ring) rfl).1
lemma CC.iW {f : Cf 5 → ℝ} (h : CC f) (i j) : Integrable fun x => f x*‖x i-x j‖⁻¹ := by
  by_cases n : i=j
  --> n : i = j
  · simp [n]
  --> n : ¬i = j
  · exact h.iw (HI.p2 (fun _ => .of (gs_rd one_pos 0).int) n (gs_KK one_pos one_pos 0 0 0)).1
def pd (i : Fin 5) (k : Fin 3) (f : Cf 5 → ℝ) (x : Cf 5) := fderiv ℝ f x (Pi.single i (ee k))
abbrev Sm {X : Type} [NormedAddCommGroup X] [NormedSpace ℝ X] (f : X → ℝ) := ContDiff ℝ (⊤ : ℕ∞) f
def SCs (f : Cf 5 → ℝ) := Sm f ∧ HasCompactSupport f
section
variable {f : Cf 5 → ℝ}
lemma pd_d (h : Sm f) (i k x) : HasDerivAt (fun t : ℝ => f (x+t • (Pi.single i (ee k) : Cf 5))) (pd i k f x) 0 :=
  ((h.differentiable (by simp) x).hasFDerivAt).hasLineDerivAt _
lemma pd_c (h : Sm f) (i k) : Continuous (pd i k f) := (h.continuous_fderiv (by simp)).clm_apply continuous_const
lemma SCs.cc (h : SCs f) : CC f := ⟨h.1.continuous,h.2⟩
lemma SCs.d (h : SCs f) (i k) : CC (pd i k f) := ⟨pd_c h.1 i k,h.2.fderiv_apply ℝ _⟩
lemma CC.sq (h : CC f) : CC fun x => f x*f x := h.mul h.1
def h1 (L : List (ℝ × Space)) (i : Fin 5) (f : Cf 5 → ℝ) (x : Cf 5) := 1/2*∑ k, pd i k f x*pd i k f x-f x*f x*Ue L (x i)
def H1 (L i f) := ∫ x, h1 L i f x
def W2 (i j : Fin 5) (f : Cf 5 → ℝ) := ∫ x, f x*f x*‖x i-x j‖⁻¹
def N2 (f : Cf 5 → ℝ) := ∫ x, f x*f x
lemma SCs.hi (h : SCs f) (L i) : HI (h1 L i f) (H1 L i f) :=
  .of (((integrable_finsetSum _ fun k _ => (h.d i k).sq.int).const_mul _).sub (h.cc.sq.iU L i))
lemma sIio (F : Fin 5 → Fin 5 → ℝ) (s : ∀ i j, F i j = F j i) (d : ∀ i, F i i = 0) : ∑ i, ∑ j ∈ Iio i, F i j = 1/2*∑ i, ∑ j, F i j := by
  simp only [← filter_gt_eq_Iio,sum_filter]; simp [Fin.sum_univ_five,d]; simp only [s]; /-> ⊢ F 0 1 + (F 0 2 + F 1 2) + (F 0 3 + F 1 3 + F 2 3) + (F 0 4 + F 1 4 + F 2 4 + F 3 4) = 2⁻¹ * (F 0 1 + F 0 2 + F 0 3 + F 0 4 + (F 0 1 + F 1 2 + F 1 3 + F 1 4) + (F 0 2 + F 1 2 + F 2 3 + F 2 4) + (F 0 3 + F 1 3 + F 2 3 + F 3 4) + (F 0 4 + F 1 4 + F 2 4 + F 3 4)) -/ ring
def En (L f) := ∑ i, H1 L i f+1/2*∑ i, ∑ j, W2 i j f+nuclearRepulsion L*N2 f
lemma dens (L x) : kinetic (molecule 5 3 L).mass f x+(molecule 5 3 L).potential x*f x^2 = ∑ i, h1 L i f x+∑ i, ∑ j ∈ Iio i, f x*f x*‖x i-x j‖⁻¹+nuclearRepulsion L*(f x*f x) := by
  simp only [kinetic,molecule,coulomb,h1,pd,Ue,sum_sub_distrib,← mul_sum,← sum_div,sq,one_div]; ring
lemma SCs.en (h : SCs f) (L) : (molecule 5 3 L).energy f = En L f := by
  refine ((((HI.sum univ (h.hi L)).add ((HI.sum univ fun i => .sum univ fun j => .of (h.cc.sq.iW i j)).cm (1/2))).add ((HI.of h.cc.sq.int).cm (nuclearRepulsion L))).eq (fun x => ?_) rfl).2
  --> x : Cf 5
  --> ⊢ kinetic (molecule 5 3 L).mass f x + (molecule 5 3 L).potential x * f x ^ 2 = ∑ i, h1 L i f x + 1 / 2 * ∑ i, ∑ i_1, f x * f x * ‖x i - x i_1‖⁻¹ + nuclearRepulsion L * (f x * f x)
  rw [dens,sIio _ (fun i j => by rw [norm_sub_rev]) (by simp)]
def pf (c : ℝ) (σ : Equiv.Perm (Fin 5)) (f : Cf 5 → ℝ) (x : Cf 5) := c*f (x ∘ σ)
lemma SCs.p (h : SCs f) (c σ) : SCs (pf c σ f) :=
  ⟨contDiff_const.mul (h.1.comp (contDiff_pi.2 fun i => contDiff_apply ℝ Space (σ i))),(h.2.comp_homeomorph (Homeomorph.piCongrLeft (Y := fun _ => Space) σ).symm).mul_left⟩
lemma H1p (h : SCs f) (c) (σ : Equiv.Perm (Fin 5)) (L i) : H1 L (σ i) (pf c (σ : Equiv.Perm (Fin 5)) f) = c^2*H1 L i f := by
  have : ∀ k x, pd (σ i) k (pf c σ f) x = c*pd i k f (x ∘ σ) := fun k x => (pd_d (h.p c σ).1 _ k x).unique
    (((pd_d h.1 i k (x ∘ σ)).const_mul c).congr_of_eventuallyEq (.of_forall fun t => by simp only [pf]; congr 2; ext1 j; /-> k : Fin 3;  x : Cf 5;  t : ℝ;  j : Fin 5  ⊢ ((x + t • Pi.single (σ i) (ee k)) ∘ ⇑σ) j = (x ∘ ⇑σ + t • Pi.single i (ee k)) j -/ simp [Pi.single_apply]))
  refine ((((h.hi L i).perm σ).cm _).eq (fun x => ?_) rfl).2
  --> x : Cf 5  ⊢ h1 L (σ i) (pf c σ f) x = c ^ 2 * h1 L i f (x ∘ ⇑σ)
  simp [h1,this,pf,Fin.sum_univ_three]; /-> ⊢ 2⁻¹ * (c * pd i 0 f (x ∘ ⇑σ) * (c * pd i 0 f (x ∘ ⇑σ)) + c * pd i 1 f (x ∘ ⇑σ) * (c * pd i 1 f (x ∘ ⇑σ)) + c * pd i 2 f (x ∘ ⇑σ) * (c * pd i 2 f (x ∘ ⇑σ))) - c * f (x ∘ ⇑σ) * (c * f (x ∘ ⇑σ)) * Ue L (x (σ i)) = c ^ 2 * (2⁻¹ * (pd i 0 f (x ∘ ⇑σ) * pd i 0 f (x ∘ ⇑σ) + pd i 1 f (x ∘ ⇑σ) * pd i 1 f (x ∘ ⇑σ) + pd i 2 f (x ∘ ⇑σ) * pd i 2 f (x ∘ ⇑σ)) - f (x ∘ ⇑σ) * f (x ∘ ⇑σ) * Ue L (x (σ i))) -/ ring
lemma W2p (c) (σ : Equiv.Perm (Fin 5)) (i j) : W2 (σ i) (σ j) (pf c σ f) = c^2*W2 i j f := by
  symm; rw [W2,← int_perm σ,← integral_const_mul]; congr 1; ext x; simp [pf]; /-> x : Cf 5  ⊢ c ^ 2 * (f (x ∘ ⇑σ) * f (x ∘ ⇑σ) * ‖x (σ i) - x (σ j)‖⁻¹) = c * f (x ∘ ⇑σ) * (c * f (x ∘ ⇑σ)) * ‖x (σ i) - x (σ j)‖⁻¹ -/ ring
lemma N2p (c σ) : N2 (pf c σ f) = c^2*N2 f := by
  symm; rw [N2,← int_perm σ,← integral_const_mul]; congr 1; ext x; simp [pf]; /-> x : Cf 5  ⊢ c ^ 2 * (f (x ∘ ⇑σ) * f (x ∘ ⇑σ)) = c * f (x ∘ ⇑σ) * (c * f (x ∘ ⇑σ)) -/ ring
lemma Enp (h : SCs f) (c σ L) : En L (pf c σ f) = c^2*En L f := by
  have := fun i => (Equiv.sum_comp σ fun j => W2 i j (pf c σ f)).symm
  --> this : ∀ (i : Fin 5), ∑ i_1, W2 i i_1 (pf c σ f) = ∑ i_1, W2 i (σ i_1) (pf c σ f)
  rw [En,← Equiv.sum_comp σ,← Equiv.sum_comp σ fun i => ∑ j, _]
  --> ⊢ ∑ i, H1 L (σ i) (pf c σ f) + 1 / 2 * ∑ i, ∑ j, W2 (σ i) j (pf c σ f) + nuclearRepulsion L * N2 (pf c σ f) = c ^ 2 * En L f
  simp only [this,H1p h,W2p,N2p,← mul_sum,En]; /-> ⊢ c ^ 2 * ∑ i, H1 L i f + 1 / 2 * (c ^ 2 * ∑ i, ∑ i_1, W2 i i_1 f) + nuclearRepulsion L * (c ^ 2 * N2 f) = c ^ 2 * (∑ i, H1 L i f + 1 / 2 * ∑ i, ∑ j, W2 i j f + nuclearRepulsion L * N2 f) -/ ring
end
abbrev PM := Equiv.Perm (Fin 5)
def s0 (i : Fin 5) : Bool := i.1 < 3
def sgn (σ : PM) : ℝ := (Equiv.Perm.sign σ : ℤ)
lemma sgn_m (a b) : sgn (a*b) = sgn a*sgn b := by simp [sgn]
lemma sgn_2 (a) : sgn a^2 = 1 := by rcases Int.units_eq_one_or (Equiv.Perm.sign a) with h|h <;> simp [sgn,h]
lemma sgn_s {i j} (h : i ≠ j) : sgn (Equiv.swap i j) = -1 := by simp [sgn,h]
lemma pauli_p {f : Cf 5 → ℝ} (h : Pauli 3 f) (σ : PM) (k : s0 ∘ σ = s0) (x : Cf 5) : f (x ∘ σ) = sgn σ*f x := by
  have a : ∀ i j, (i.1 < 3 ↔ j.1 < 3) → ∀ x : Cf 5, f (x ∘ Equiv.swap i j) = sgn (Equiv.swap i j)*f x := fun (i j : Fin 5) e x => by
    --> i j : Fin 5;  e : ↑i < 3 ↔ ↑j < 3  ⊢ f (x ∘ ⇑(Equiv.swap i j)) = sgn (Equiv.swap i j) * f x
    by_cases n : i=j
    --> n : i = j
    · simp [n,sgn]
    --> n : ¬i = j
    · simp [h i j n e,sgn_s n]
  obtain ⟨i,j,l,p,q,r,rfl⟩ : ∃ i j l : Fin 5, i.1 < 3 ∧ j.1 < 3 ∧ ¬l.1 < 3 ∧ σ = Equiv.swap 0 i*Equiv.swap 1 j*Equiv.swap 3 l := by
    clear a h; revert σ; /-> ⊢ ∀ (σ : PM), s0 ∘ ⇑σ = s0 → … -/ decide +kernel
  --> ⊢ f (x ∘ ⇑(Equiv.swap 0 i * Equiv.swap 1 j * Equiv.swap 3 l)) = sgn (Equiv.swap 0 i * Equiv.swap 1 j * Equiv.swap 3 l) * f x
  simp only [Equiv.Perm.coe_mul,← Function.comp_assoc,sgn_m]
  --> ⊢ f (((x ∘ ⇑(Equiv.swap 0 i)) ∘ ⇑(Equiv.swap 1 j)) ∘ ⇑(Equiv.swap 3 l)) = sgn (Equiv.swap 0 i) * sgn (Equiv.swap 1 j) * sgn (Equiv.swap 3 l) * f x
  rw [a _ _ (by simp [r]),a _ _ (by simp [q]),a _ _ (by simp [p])]; /-> ⊢ sgn (Equiv.swap 3 l) * (sgn (Equiv.swap 1 j) * (sgn (Equiv.swap 0 i) * f x)) = … -/ ring
lemma spinor {L f} (h : (molecule 5 3 L).IsState f) : ∃ Φ : Sp 5, (∀ s, SCs (Φ s)) ∧ SAS Φ ∧ 0 < sip Φ Φ ∧
    ((molecule 5 3 L).energy f-nuclearRepulsion L)*sip Φ Φ = 5*∑ s, H1 L 0 (Φ s)+10*∑ s, W2 0 1 (Φ s) := by
  have c : SCs f := ⟨h.1,h.2.1⟩
  have n : N2 f = 1 := by simpa only [sq,N2] using h.2.2.2
  let Φ : Sp 5 := fun s => if k : ∃ σ : PM, s ∘ σ = s0 then pf (sgn k.choose) k.choose f else pf 0 1 f
  have e : ∀ s (σ : PM), s ∘ σ = s0 → Φ s = pf (sgn σ) σ f := fun s σ k => by
    --> s : Fin 5 → Bool;  σ : PM;  k : s ∘ ⇑σ = s0  ⊢ Φ s = pf (sgn σ) σ f
    have z : ∃ σ : PM, s ∘ σ = s0 := ⟨σ,k⟩
    simp only [Φ,dif_pos z]; have l := z.choose_spec
    --> l : s ∘ ⇑z.choose = s0  ⊢ pf (sgn z.choose) z.choose f = pf (sgn σ) σ f
    obtain ⟨τ,e⟩ := mul_left_surjective σ z.choose
    --> τ : PM;  e : (fun x => σ * x) τ = z.choose
    rw [← e] at l ⊢; ext x
    --> l : s ∘ ⇑((fun x => σ * x) τ) = s0;  x : Cf 5
    --> ⊢ pf (sgn ((fun x => σ * x) τ)) ((fun x => σ * x) τ) f x = pf (sgn σ) σ f x
    simp only [pf,Equiv.Perm.coe_mul,← Function.comp_assoc,k,sgn_m] at l ⊢
    --> l : s0 ∘ ⇑τ = s0  ⊢ sgn σ * sgn τ * f ((x ∘ ⇑σ) ∘ ⇑τ) = sgn σ * f (x ∘ ⇑σ)
    rw [pauli_p h.2.2.1 τ l]; /-> ⊢ sgn σ * sgn τ * (sgn τ * f (x ∘ ⇑σ)) = sgn σ * f (x ∘ ⇑σ) -/ linear_combination sgn σ*f (x ∘ σ)*sgn_2 τ
  have ex : ∀ s, ∃ c σ, Φ s = pf c σ f := fun s => by simp only [Φ]; /-> s : Fin 5 → Bool  ⊢ ∃ c σ, (if k : ∃ σ, s ∘ ⇑σ = s0 then pf (sgn k.choose) k.choose f else pf 0 1 f) = pf c σ f -/ split_ifs <;> exact ⟨_,_,rfl⟩
  have sc : ∀ s, SCs (Φ s) := fun s => by obtain ⟨a,σ,e⟩ := ex s; /-> s : Fin 5 → Bool;  a : ℝ;  σ : Equiv.Perm (Fin 5);  e : Φ s = pf a σ f  ⊢ SCs (Φ s) -/ exact e ▸ c.p a σ
  have cov : ∀ (τ : PM) s, Φ s = pf (sgn τ) τ (Φ (s ∘ τ)) := fun τ s => by
    --> τ : PM;  s : Fin 5 → Bool  ⊢ Φ s = pf (sgn τ) τ (Φ (s ∘ ⇑τ))
    by_cases k : ∃ σ : PM, (s ∘ τ) ∘ σ = s0
    --> k : ∃ σ, (s ∘ ⇑τ) ∘ ⇑σ = s0
    · obtain ⟨σ,k⟩ := k
      --> σ : PM;  k : (s ∘ ⇑τ) ∘ ⇑σ = s0
      rw [e _ _ k,e s (τ*σ) k]; ext x; simp only [pf,sgn_m,mul_assoc]; /-> x : Cf 5  ⊢ sgn τ * (sgn σ * f (x ∘ ⇑(τ * σ))) = sgn τ * (sgn σ * f ((x ∘ ⇑τ) ∘ ⇑σ)) -/ rfl
    --> k : ¬∃ σ, (s ∘ ⇑τ) ∘ ⇑σ = s0
    · have : ¬∃ σ : PM, s ∘ σ = s0 := fun ⟨σ,l⟩ => k ⟨τ⁻¹*σ,by rw [← l]; ext; /-> x✝¹ : ∃ σ, s ∘ ⇑σ = s0;  σ : PM;  l : s ∘ ⇑σ = s0;  x✝ : Fin 5  ⊢ ((s ∘ ⇑τ) ∘ ⇑(τ⁻¹ * σ)) x✝ = (s ∘ ⇑σ) x✝ -/ simp⟩
      ext x; /-> x : Cf 5  ⊢ Φ s x = pf (sgn τ) τ (Φ (s ∘ ⇑τ)) x -/ simp [Φ,k,this,pf]
  have re : ∀ (τ : PM) (F : (Fin 5 → Bool) → ℝ), ∑ s : Fin 5 → Bool, F (s ∘ τ) = ∑ s, F s := fun τ F => (τ.symm.arrowCongr (Equiv.refl Bool)).sum_comp F
  refine ⟨Φ,sc,fun i j n s x => ?_,?_,?_⟩
  --> i j : Fin 5;  n : i ≠ j;  s : Fin 5 → Bool;  x : Fin 5 → Space
  --> ⊢ Φ (s ∘ ⇑(Equiv.swap i j)) (x ∘ ⇑(Equiv.swap i j)) = -Φ s x
  · rw [cov (Equiv.swap i j) s]; /-> ⊢ … = -pf (sgn (Equiv.swap i j)) (Equiv.swap i j) (Φ (s ∘ ⇑(Equiv.swap i j))) x -/ simp [pf,sgn_s n]
  --> ⊢ 0 < sip Φ Φ
  · refine sum_pos' (fun s _ => integral_nonneg fun _ => mul_self_nonneg _) ⟨s0,mem_univ _,?_⟩
    --> ⊢ 0 < ∫ (x : Cf 5), Φ s0 x * Φ s0 x
    rw [← N2,e s0 1 rfl,N2p,sgn_2,n]; /-> ⊢ 0 < 1 * 1 -/ simp
  --> ⊢ ((molecule 5 3 L).energy f - nuclearRepulsion L) * sip Φ Φ = 5 * ∑ s, H1 L 0 (Φ s) + 10 * ∑ s, W2 0 1 (Φ s)
  have a : ∀ i, ∑ s, H1 L i (Φ s) = ∑ s, H1 L 0 (Φ s) := fun i => by
    --> i : Fin 5  ⊢ ∑ s, H1 L i (Φ s) = ∑ s, H1 L 0 (Φ s)
    obtain ⟨σ,rfl⟩ : ∃ σ : PM, σ 0 = i := ⟨Equiv.swap 0 i,by simp⟩
    --> ⊢ ∑ s, H1 L (σ 0) (Φ s) = ∑ s, H1 L 0 (Φ s)
    rw [← re σ fun s => H1 L 0 (Φ s)]; refine sum_congr rfl fun s _ => ?_
    --> s : Fin 5 → Bool;  x✝ : s ∈ univ  ⊢ H1 L (σ 0) (Φ s) = H1 L 0 (Φ (s ∘ ⇑σ))
    rw [cov σ s,H1p (sc _),sgn_2,one_mul]
  have b : ∀ i j, ∑ s, W2 i j (Φ s) = (if i=j then 0 else 1)*∑ s, W2 0 1 (Φ s) := fun i j => by
    --> i j : Fin 5  ⊢ ∑ s, W2 i j (Φ s) = (if i = j then 0 else 1) * ∑ s, W2 0 1 (Φ s)
    split_ifs with n
    --> n : i = j  ⊢ ∑ s, W2 i j (Φ s) = 0 * ∑ s, W2 0 1 (Φ s)
    · simp [n,W2]
    --> n : ¬i = j  ⊢ ∑ s, W2 i j (Φ s) = 1 * ∑ s, W2 0 1 (Φ s)
    obtain ⟨σ,rfl,rfl⟩ := ex_perm n
    --> σ : Equiv.Perm (Fin 5);  n : ¬σ 0 = σ 1  ⊢ ∑ s, W2 (σ 0) (σ 1) (Φ s) = 1 * ∑ s, W2 0 1 (Φ s)
    rw [one_mul,← re σ fun s => W2 0 1 (Φ s)]; refine sum_congr rfl fun s _ => ?_
    --> s : Fin 5 → Bool;  x✝ : s ∈ univ  ⊢ W2 (σ 0) (σ 1) (Φ s) = W2 0 1 (Φ (s ∘ ⇑σ))
    rw [cov σ s,W2p,sgn_2,one_mul]
  have : ∑ s, En L (Φ s) = En L f*∑ s, N2 (Φ s) := by
    rw [mul_sum]; refine sum_congr rfl fun s _ => ?_
    --> s : Fin 5 → Bool;  x✝ : s ∈ univ  ⊢ En L (Φ s) = En L f * N2 (Φ s)
    obtain ⟨a,σ,e⟩ := ex s; rw [e,Enp c,N2p,n]; /-> a : ℝ;  σ : Equiv.Perm (Fin 5);  e : Φ s = pf a σ f  ⊢ a ^ 2 * En L f = En L f * (a ^ 2 * 1) -/ ring
  rw [c.en,sub_mul,show sip Φ Φ = ∑ s, N2 (Φ s) from rfl,← this]
  --> ⊢ ∑ s, En L (Φ s) - nuclearRepulsion L * ∑ s, N2 (Φ s) = 5 * ∑ s, H1 L 0 (Φ s) + 10 * ∑ s, W2 0 1 (Φ s)
  generalize ∑ s, H1 L 0 (Φ s) = A at a ⊢; generalize ∑ s, W2 0 1 (Φ s) = B at b ⊢
  --> A : ℝ;  a : ∀ (i : Fin 5), ∑ s, H1 L i (Φ s) = A;  B : ℝ
  --> b : ∀ (i j : Fin 5), ∑ s, W2 i j (Φ s) = (if i = j then 0 else 1) * B
  --> ⊢ ∑ s, En L (Φ s) - nuclearRepulsion L * ∑ s, N2 (Φ s) = 5 * A + 10 * B
  simp only [En,Fin.sum_univ_five,sum_add_distrib,← mul_sum,a,b]; simp; /-> ⊢ A + A + A + A + A + 2⁻¹ * (B + B + B + B + (B + B + B + B) + (B + B + B + B) + (B + B + B + B) + (B + B + B + B)) = 5 * A + 10 * B -/ ring
def hB (L : List (ℝ × Space)) : BF := (1/2:ℝ) • bD-(L.map fun n => n.1 • bU n.2).sum
lemma hB_hi (L u v) : HI (fun x => 1/2*∑ k, dv k u x*dv k v x-vl u x*vl v x*Ue L x) (hB L u v) := by
  refine ((HI.of (integrable_finsetSum _ fun k _ => (dd k u v).int)).cm _).sub ?_
  --> ⊢ HI (fun x => vl u x * vl v x * Ue L x) (((List.map (fun n => n.1 • bU n.2) L).sum u) v)
  induction L with
  --> ⊢ HI (fun x => vl u x * vl v x * Ue [] x) (((List.map (fun n => n.1 • bU n.2) []).sum u) v)
  | nil => simp [HI,Ue]
  --> a : ℝ × Space
  --> ih : HI (fun x => vl u x * vl v x * Ue L x) (((List.map (fun n => n.1 • bU n.2) L).sum u) v)
  --> ⊢ HI (fun x => vl u x * vl v x * Ue (a :: L) x) (((List.map (fun n => n.1 • bU n.2) (a :: L)).sum u) v)
  | cons a L ih => exact (((HI.of ((vv u v).intr a.2)).cm a.1).add ih).eq (fun x => by simp [Ue,rr]; ring) rfl
lemma slice1 {L ε M} {P : ℕ → HH} {h : R2} (o : ∀ u, ε*bS u u+∑ p ∈ range M, ∑ q ∈ range M, h p q*(bS (P p) u*bS (P q) u) ≤ hB L u u) {f} (c : SCs f) :
    ε*N2 f+∑ p ∈ range M, ∑ q ∈ range M, h p q*∫ y, con (vl (P p)) f y*con (vl (P q)) f y ≤ H1 L 0 f := by
  have k := fun p => c.cc.con (vl_rd (P p)).l2
  --> k : ∀ (p : ℕ), CC (con (vl (P p)) f)
  refine (((HI.of c.cc.sq.int).sl.cm ε).add (.sum _ fun p => .sum _ fun q => (HI.of ((k p).mul (k q).1).int).cm _)).le (c.hi L 0).sl (.of_forall fun y => ?_)
  --> y : Cf 4
  --> ⊢ (ε * ∫ (x : Space), f (cs x y) * f (cs x y)) + ∑ i ∈ range M, ∑ i_1 ∈ range M, h i i_1 * (con (vl (P i)) f y * con (vl (P i_1)) f y) ≤ ∫ (x : Space), h1 L 0 f (cs x y)
  let u : HH := ⟨(fun x => f (cs x y),fun k x => pd 0 k f (cs x y)),.cs (c.cc.sl y).1 (c.cc.sl y).2,fun k => ⟨.cs ((c.d 0 k).sl y).1 ((c.d 0 k).sl y).2,.of_forall fun x t => by
    --> k : Fin 3;  x : Space;  t : ℝ
    --> ⊢ HasDerivAt (fun t => (fun x => f (cs x y), fun k x => pd 0 k f (cs x y)).1 (x + t • ee k)) ((fun x => f (cs x y), fun k x => pd 0 k f (cs x y)).2 k (x + t • ee k)) t
    have e : ∀ t : ℝ, cs (x+t • ee k) y = cs x y+t • (Pi.single 0 (ee k) : Cf 5) := fun t => by ext1 i; /-> i : Fin (4 + 1)  ⊢ cs (x + t • ee k) y i = (cs x y + t • Pi.single 0 (ee k)) i -/ cases i using Fin.cases <;> simp [cs]
    simp only [e]
    --> ⊢ HasDerivAt (fun t => f (cs x y + t • Pi.single 0 (ee k))) (pd 0 k f (cs x y + t • Pi.single 0 (ee k))) t
    exact (c.1.differentiable (by simp) _).hasFDerivAt.comp_hasDerivAt t ((((hasDerivAt_id' t).smul_const _).const_add _).congr_deriv (one_smul _ _))⟩⟩
  exact (o u).trans (hB_hi L u u).2.ge
lemma bdd (L : List (ℝ × Space)) : BddBelow ((molecule 5 3 L).energy '' {ψ | (molecule 5 3 L).IsState ψ}) := by
  have : ∀ δ > 0, ∃ C, ∀ u, (L.map fun n => n.1 • bU n.2).sum u u ≤ δ*bD u u+C*bS u u := by
    induction L with
    --> ⊢ ∀ δ > 0, ∃ C, ∀ (u : HH), ((List.map (fun n => n.1 • bU n.2) []).sum u) u ≤ δ * (bD u) u + C * (bS u) u
    | nil => exact fun δ h => ⟨0,fun u => by simpa using mul_nonneg h.le (bDp u)⟩
    | cons a L ih =>
      --> a : ℝ × Space
      --> ih : ∀ δ > 0, ∃ C, ∀ (u : HH), ((List.map (fun n => n.1 • bU n.2) L).sum u) u ≤ δ * (bD u) u + C * (bS u) u
      --> ⊢ ∀ δ > 0, ∃ C, ∀ (u : HH), ((List.map (fun n => n.1 • bU n.2) (a :: L)).sum u) u ≤ δ * (bD u) u + C * (bS u) u
      intro δ h; obtain ⟨C,k⟩ := ih _ (half_pos h)
      --> δ : ℝ;  h : δ > 0;  C : ℝ
      --> k : ∀ (u : HH), ((List.map (fun n => n.1 • bU n.2) L).sum u) u ≤ δ / 2 * (bD u) u + C * (bS u) u
      obtain ⟨κ,p,q⟩ : ∃ κ > 0, a.1 ≤ δ*κ := ⟨(|a.1|+1)/δ,by positivity,by field_simp; /-> ⊢ a.1 ≤ |a.1| + 1 -/ linarith [le_abs_self a.1]⟩
      refine ⟨C+δ/2*κ^2,fun u => ?_⟩
      --> u : HH
      --> ⊢ ((List.map (fun n => n.1 • bU n.2) (a :: L)).sum u) u ≤ δ * (bD u) u + (C + δ / 2 * κ ^ 2) * (bS u) u
      have := hyd a.2 p 0 u (by simp)
      --> this : 2 * κ * (↑0 + 1) * ((bU a.2) u) u ≤ (bD u) u + κ ^ 2 * (bS u) u
      simp at this ⊢; /-> this : 2 * κ * ((bU a.2) u) u ≤ (bD u) u + κ ^ 2 * (bS u) u  ⊢ a.1 * ((bU a.2) u) u + ((List.map (fun n => n.1 • bU n.2) L).sum u) u ≤ … -/ nlinarith [k u,bUp a.2 u]
  obtain ⟨C,k⟩ := this (1/2) (by norm_num)
  --> C : ℝ
  --> k : ∀ (u : HH), ((List.map (fun n => n.1 • bU n.2) L).sum u) u ≤ 1 / 2 * (bD u) u + C * (bS u) u
  refine ⟨nuclearRepulsion L-5*C,?_⟩
  --> ⊢ nuclearRepulsion L - 5 * C ∈ lowerBounds ((molecule 5 3 L).energy '' {ψ | (molecule 5 3 L).IsState ψ})
  rintro _ ⟨f,h,rfl⟩
  --> f : (Fin 5 → Space) → ℝ;  h : f ∈ {ψ | (molecule 5 3 L).IsState ψ}
  --> ⊢ nuclearRepulsion L - 5 * C ≤ (molecule 5 3 L).energy f
  obtain ⟨Φ,c,_,p,e⟩ := spinor h
  --> Φ : Sp 5;  c : ∀ (s : Fin 5 → Bool), SCs (Φ s);  left✝ : SAS Φ;  p : 0 < sip Φ Φ
  --> e : ((molecule 5 3 L).energy f - nuclearRepulsion L) * sip Φ Φ = 5 * ∑ s, H1 L 0 (Φ s) + 10 * ∑ s, W2 0 1 (Φ s)
  have a := sum_le_sum (s := univ) fun s _ => slice1 (L := L) (ε := -C) (M := 0) (P := 0) (h := 0) (fun u => by simp [hB]; linarith [k u]) (c s)
  --> a : ∑ i, (-C * N2 (Φ i) + ∑ p ∈ range 0, ∑ q ∈ range 0, 0 p q * ∫ (y : Cf 4), con (vl (0 p)) (Φ i) y * con (vl (0 q)) (Φ i) y) ≤ ∑ i, H1 L 0 (Φ i)
  have b : 0 ≤ ∑ s, W2 0 1 (Φ s) := sum_nonneg fun _ _ => integral_nonneg fun _ => mul_nonneg (mul_self_nonneg _) (by positivity)
  simp only [sum_range_zero,add_zero,← mul_sum] at a
  --> a : -C * ∑ i, N2 (Φ i) ≤ ∑ i, H1 L 0 (Φ i)
  change -C*sip Φ Φ ≤ _ at a
  --> a : -C * sip Φ Φ ≤ ∑ i, H1 L 0 (Φ i)
  nlinarith
def S2 (M : ℕ) (f : R2) := ∑ p ∈ range M, ∑ q ∈ range M, f p q
def S4 (M : ℕ) (u v : R2) (R : R4) := S2 M fun p q => u p q*S2 M fun r s => v r s*R p q r s
lemma HI.s2 {X : Type} [MeasureSpace X] (M) {f : ℕ → ℕ → X → ℝ} {v : R2} (h : ∀ p q, HI (f p q) (v p q)) : HI (fun x => S2 M fun p q => f p q x) (S2 M v) := .sum _ fun p => .sum _ (h p)
lemma slice2 (M) (P : ℕ → HH) (R : R4) (hR : ∀ p q r s, HI (fun z : Space × Space => (vl (P p) z.1*vl (P r) z.1)*(vl (P q) z.2*vl (P s) z.2)*krn 1 ‖z.1-z.2‖) (R p q r s)) {f} (c : CC f) :
    ∃ v : Cf 3 → ℝ, HI v (W2 0 1 f) ∧ ∀ᵐ y, ∀ u : R2, 2*S2 M (fun p q => u p q*con (vl (P q)) (con (vl (P p)) f) y)-S4 M u u R ≤ v y := by
  have h := HI.ofc2.1 (HI.of (c.sq.iW 0 1))
  --> h : HI (fun z => f (cs z.1.1 (cs z.1.2 z.2)) * f (cs z.1.1 (cs z.1.2 z.2)) * ‖cs z.1.1 (cs z.1.2 z.2) 0 - cs z.1.1 (cs z.1.2 z.2) 1‖⁻¹) (∫ (x : Cf 5), f x * f x * ‖x 0 - x 1‖⁻¹)
  refine ⟨_,⟨h.1.integral_prod_right,(integral_prod_symm _ h.1).symm.trans h.2⟩,?_⟩
  --> ⊢ ∀ᵐ (y : Cf 3), ∀ (u : R2), … ≤ ∫ (x : Space × Space), f (cs (x, y).1.1 (cs (x, y).1.2 (x, y).2)) * f (cs (x, y).1.1 (cs (x, y).1.2 (x, y).2)) * ‖cs (x, y).1.1 (cs (x, y).1.2 (x, y).2) 0 - cs (x, y).1.1 (cs (x, y).1.2 (x, y).2) 1‖⁻¹
  obtain ⟨C,b⟩ := c.1.bounded_above_of_compact_support c.2
  --> C : ℝ;  b : ∀ (x : Cf 5), ‖f x‖ ≤ C
  filter_upwards [h.1.prod_left_ae] with y hy u
  --> y : Cf 3
  --> hy : Integrable (fun x => f (cs x.1 (cs x.2 y)) * f (cs x.1 (cs x.2 y)) * ‖cs x.1 (cs x.2 y) 0 - cs x.1 (cs x.2 y) 1‖⁻¹) volume
  --> u : R2
  --> ⊢ … ≤ ∫ (x : Space × Space), f (cs x.1 (cs x.2 y)) * f (cs x.1 (cs x.2 y)) * ‖cs x.1 (cs x.2 y) 0 - cs x.1 (cs x.2 y) 1‖⁻¹
  have a : ∀ p q, HI (fun z : Space × Space => vl (P p) z.1*vl (P q) z.2*f (cs z.1 (cs z.2 y))) (con (vl (P q)) (con (vl (P p)) f) y) := fun p q => by
    --> p q : ℕ
    --> ⊢ HI (fun z => vl (P p) z.1 * vl (P q) z.2 * f (cs z.1 (cs z.2 y))) (con (vl (P q)) (con (vl (P p)) f) y)
    have i := ((vl_rd (P p)).int.mul_prod (vl_rd (P q)).int).mul_bdd (g := fun z => f (cs z.1 (cs z.2 y))) (c.1.comp (by fun_prop)).aestronglyMeasurable (.of_forall fun _ => b _)
    --> i : Integrable (fun x => vl (P p) x.1 * vl (P q) x.2 * f (cs x.1 (cs x.2 y))) (volume.prod volume)
    refine ⟨i,(integral_prod_symm _ i).trans ?_⟩
    --> ⊢ ∫ (y_1 : Space) (x : Space), vl (P p) (x, y_1).1 * vl (P q) (x, y_1).2 * f (cs (x, y_1).1 (cs (x, y_1).2 y)) = con (vl (P q)) (con (vl (P p)) f) y
    simp only [con,← integral_const_mul]; congr 1; ext; congr 1; ext; /-> x✝¹ x✝ : Space  ⊢ vl (P p) x✝ * vl (P q) x✝¹ * f (cs x✝ (cs x✝¹ y)) = vl (P q) x✝¹ * (vl (P p) x✝ * f (cs x✝ (cs x✝¹ y))) -/ ring
  refine (((HI.s2 M fun p q => (a p q).cm _).cm 2).sub (.s2 M fun p q => (HI.s2 M fun r s => (hR p q r s).cm _).cm _)).le (.of hy) ?_
  --> ⊢ ∀ᵐ (x : Space × Space), ((2 * S2 M fun p q => u p q * (vl (P p) x.1 * vl (P q) x.2 * f (cs x.1 (cs x.2 y)))) - S2 M fun p q => u p q * S2 M fun p_1 q_1 => u p_1 q_1 * (vl (P p) x.1 * vl (P p_1) x.1 * (vl (P q) x.2 * vl (P q_1) x.2) * krn 1 ‖x.1 - x.2‖)) ≤ …
  filter_upwards [show ∀ᵐ z : Space × Space, z.1 ≠ z.2 from (Measure.ae_prod_iff_ae_ae (by measurability)).2 (.of_forall fun x => (Measure.ae_ne volume x).mono fun _ => Ne.symm)] with z hz
  --> z : Space × Space;  hz : z.1 ≠ z.2
  --> ⊢ ((2 * S2 M fun p q => u p q * (vl (P p) z.1 * vl (P q) z.2 * f (cs z.1 (cs z.2 y)))) - S2 M fun p q => u p q * S2 M fun p_1 q_1 => u p_1 q_1 * (vl (P p) z.1 * vl (P p_1) z.1 * (vl (P q) z.2 * vl (P q_1) z.2) * krn 1 ‖z.1 - z.2‖)) ≤ f (cs z.1 (cs z.2 y)) * f (cs z.1 (cs z.2 y)) * ‖cs z.1 (cs z.2 y) 0 - cs z.1 (cs z.2 y) 1‖⁻¹
  have p : 0 < ‖z.1-z.2‖ := norm_sub_pos_iff.2 hz
  have e : ∀ g w : ℝ, 2*(g*w)-g*(g*‖z.1-z.2‖) ≤ w*w*‖z.1-z.2‖⁻¹ := fun g w => by field_simp; /-> g w : ℝ  ⊢ g * ‖z.1 - z.2‖ * (2 * w - g * ‖z.1 - z.2‖) ≤ w ^ 2 -/ nlinarith [sq_nonneg (w-g*‖z.1-z.2‖)]
  refine le_trans (le_of_eq ?_) (e (S2 M fun p q => u p q*(vl (P p) z.1*vl (P q) z.2)) (f (cs z.1 (cs z.2 y))))
  --> ⊢ … = 2 * ((S2 M fun p q => u p q * (vl (P p) z.1 * vl (P q) z.2)) * f (cs z.1 (cs z.2 y))) - (S2 M fun p q => u p q * (vl (P p) z.1 * vl (P q) z.2)) * ((S2 M fun p q => u p q * (vl (P p) z.1 * vl (P q) z.2)) * ‖z.1 - z.2‖)
  simp only [S2,sum_mul]; simp only [mul_sum,krn,one_ne_zero,if_false]; congr 1 <;> (repeat (refine sum_congr rfl fun _ _ => ?_)) <;> ring
def Wf (M : ℕ) (A B C Γ : R4) := S2 4 fun i k => S2 M fun b c => A i k b c*Γ i b k c+B i k b c*Γ i b c k+C i k b c*Γ i k b c
lemma lower_abs {L} (ε c0 : ℝ) (M : ℕ) (hM : 4 ≤ M) (P : ℕ → HH) (h : R2) (A B C R : R4)
    (g : ∀ x : ℕ → ℝ, 0 ≤ ∑ i ∈ range M, ∑ j ∈ range M, x i*(Fk.δ i j-bS (P i) (P j))*x j)
    (o : ∀ u, ε*bS u u+∑ p ∈ range M, ∑ q ∈ range M, h p q*(bS (P p) u*bS (P q) u) ≤ hB L u u)
    (hR : ∀ p q r s, HI (fun z : Space × Space => (vl (P p) z.1*vl (P r) z.1)*(vl (P q) z.2*vl (P s) z.2)*krn 1 ‖z.1-z.2‖) (R p q r s))
    (w : ∀ (a : R2) v, (∀ u : R2, 2*S2 M (fun p q => u p q*a p q)-S4 M u u R ≤ v) → Wf M A B C (fun p q r s => a p q*a r s+a q p*a s r) ≤ v)
    (sos : ∀ ν γ Γ, NRep M ν γ Γ → 0 ≤ c0*ν+S2 M (fun p q => h p q*γ p q)+Wf M A B C Γ) {f} (st : (molecule 5 3 L).IsState f) :
    5*ε-c0+nuclearRepulsion L ≤ (molecule 5 3 L).energy f := by
  have : NeZero M := ⟨by omega⟩
  obtain ⟨Φ,c,as,p,e⟩ := spinor st
  --> Φ : Sp 5;  c : ∀ (s : Fin 5 → Bool), SCs (Φ s);  as : SAS Φ;  p : 0 < sip Φ Φ
  --> e : ((molecule 5 3 L).energy f - nuclearRepulsion L) * sip Φ Φ = 5 * ∑ s, H1 L 0 (Φ s) + 10 * ∑ s, W2 0 1 (Φ s)
  have r := rep_sp M P g Φ (fun s => (c s).cc) as
  --> r : NRep M (sip Φ Φ) (fun p q => ∑ σ, 5 * sip (sa (vl (P (p % M))) σ Φ) (sa (vl (P (q % M))) σ Φ)) fun p q r t => ∑ σ, ∑ τ, 20 * sip (sa (vl (P (q % M))) τ (sa (vl (P (p % M))) σ Φ)) (sa (vl (P (t % M))) τ (sa (vl (P (r % M))) σ Φ))
  let a s p q := con (vl (P q)) (con (vl (P p)) (Φ s))
  have ac : ∀ s p q, CC (a s p q) := fun s p q => ((c s).cc.con (vl_rd _).l2).con (vl_rd _).l2
  let G s p q r t := ∫ y, a s p q y*a s r t y
  have r1 := sum_le_sum (s := univ) fun s _ => slice1 o (c s)
  --> r1 : ∑ i, (ε * N2 (Φ i) + ∑ p ∈ range M, ∑ q ∈ range M, h p q * ∫ (y : Cf 4), con (vl (P p)) (Φ i) y * con (vl (P q)) (Φ i) y) ≤ ∑ i, H1 L 0 (Φ i)
  have r2 : ∑ s, Wf M A B C (fun p q r t => G s p q r t+G s q p t r) ≤ ∑ s, W2 0 1 (Φ s) := sum_le_sum fun s _ => by
    --> s : Fin 5 → Bool;  x✝ : s ∈ univ
    --> ⊢ (Wf M A B C fun p q r t => G s p q r t + G s q p t r) ≤ W2 0 1 (Φ s)
    obtain ⟨v,x,y⟩ := slice2 M P R hR (c s).cc
    --> v : Cf 3 → ℝ;  x : HI v (W2 0 1 (Φ s))
    --> y : ∀ᵐ (y : Cf 3), ∀ (u : R2), (2 * S2 M fun p q => u p q * con (vl (P q)) (con (vl (P p)) (Φ s)) y) - S4 M u u R ≤ v y
    have i := fun p q r t => HI.of ((ac s p q).mul (ac s r t).1).int
    --> i : ∀ (p q r t : ℕ), HI (fun x => a s p q x * a s r t x) (∫ (x : Cf 3), a s p q x * a s r t x)
    have i := fun p q r t => (i p q r t).add (i q p t r)
    --> i : ∀ (p q r t : ℕ), HI (fun x => a s p q x * a s r t x + a s q p x * a s t r x) (… + ∫ (x : Cf 3), a s q p x * a s t r x)
    exact HI.le (.s2 _ fun _ _ => .s2 _ fun _ _ => (((i _ _ _ _).cm _).add ((i _ _ _ _).cm _)).add ((i _ _ _ _).cm _)) x (y.mono fun y k => w _ _ k)
  have r : NRep M (sip Φ Φ) (fun p q => 5*∑ s, ∫ y, con (vl (P (p%M))) (Φ s) y*con (vl (P (q%M))) (Φ s) y) fun p q r t => 20*∑ s, G s (p%M) (q%M) (r%M) (t%M) := by
    simp only [sum_cons' (n := 4),mul_sum _ _ (20:ℝ),mul_sum _ _ (5:ℝ)]
    --> ⊢ NRep M (sip Φ Φ) (fun p q => ∑ x, ∑ i, 5 * ∫ (y : Cf 4), con (vl (P (p % M))) (Φ (Fin.cons x i)) y * con (vl (P (q % M))) (Φ (Fin.cons x i)) y) fun p q r t => ∑ x, ∑ i, 20 * G (Fin.cons x i) (p % M) (q % M) (r % M) (t % M)
    simp only [sip,mul_sum] at r ⊢
    --> r : NRep M (∑ s, ∫ (x : Cf 5), Φ s x * Φ s x) (fun p q => ∑ σ, ∑ i, 5 * ∫ (x : Cf 4), sa (vl (P (p % M))) σ Φ i x * sa (vl (P (q % M))) σ Φ i x) fun p q r t => ∑ x, ∑ τ, ∑ i, 20 * ∫ (x_1 : Cf 3), sa (vl (P (q % M))) τ (sa (vl (P (p % M))) x Φ) i x_1 * sa (vl (P (t % M))) τ (sa (vl (P (r % M))) x Φ) i x_1
    --> ⊢ NRep M (∑ s, ∫ (x : Cf 5), Φ s x * Φ s x) … …
    convert r using 6
    --> x✝¹ : Bool;  a✝¹ : x✝¹ ∈ univ;  x✝ : Fin 4 → Bool;  a✝ : x✝ ∈ univ
    --> ⊢ ∫ (y : Cf 4), con (vl (P (x✝³ % M))) (Φ (Fin.cons x✝¹ x✝)) y * con (vl (P (x✝² % M))) (Φ (Fin.cons x✝¹ x✝)) y = ∫ (x : Cf 4), sa (vl (P (x✝³ % M))) x✝¹ Φ x✝ x * sa (vl (P (x✝² % M))) x✝¹ Φ x✝ x
    · rfl
    --> x✝ : Bool;  a✝ : x✝ ∈ univ
    --> ⊢ ∑ i, 20 * G (Fin.cons x✝ i) (x✝⁴ % M) (x✝³ % M) (x✝² % M) (x✝¹ % M) = ∑ τ, ∑ i, 20 * ∫ (x : Cf 3), sa (vl (P (x✝³ % M))) τ (sa (vl (P (x✝⁴ % M))) x✝ Φ) i x * sa (vl (P (x✝¹ % M))) τ (sa (vl (P (x✝² % M))) x✝ Φ) i x
    · rw [sum_cons']; /-> ⊢ ∑ σ, ∑ s, 20 * G (Fin.cons x✝ (Fin.cons σ s)) (x✝⁴ % M) (x✝³ % M) (x✝² % M) (x✝¹ % M) = … -/ rfl
  have sy : ∀ p q u t, p < M → q < M → u < M → t < M → 20*∑ s, G s (p%M) (q%M) (u%M) (t%M) = 10*∑ s, (G s p q u t+G s q p t u) := fun p q u t a b c d => by
    --> ac : ∀ (s : Fin 5 → Bool) (p q : ℕ), CC (a✝ s p q);  p q u t : ℕ;  a : p < M;  b : q < M;  c : u < M
    --> d : t < M  ⊢ 20 * ∑ s, G s (p % M) (q % M) (u % M) (t % M) = 10 * ∑ s, (G s p q u t + G s q p t u)
    have := r.s3 p q u t
    --> this : 20 * ∑ s, G s (p % M) (q % M) (u % M) (t % M) = 20 * ∑ s, G s (q % M) (p % M) (t % M) (u % M)
    simp only [Nat.mod_eq_of_lt,a,b,c,d,sum_add_distrib] at this ⊢; /-> this : 20 * ∑ x, G x p q u t = 20 * ∑ x, G x q p t u  ⊢ 20 * ∑ x, G x p q u t = 10 * (∑ x, G x p q u t + ∑ x, G x q p t u) -/ linarith
  have r3 : 0 ≤ c0*sip Φ Φ+5*(∑ s, ∑ p ∈ range M, ∑ q ∈ range M, h p q*∫ y, con (vl (P p)) (Φ s) y*con (vl (P q)) (Φ s) y)+10*∑ s, Wf M A B C (fun p q r t => G s p q r t+G s q p t r) := by
    refine (sos _ _ _ r).trans_eq ?_
    --> ⊢ ((c0 * sip Φ Φ + S2 M fun p q => h p q * (5 * ∑ s, ∫ (y : Cf 4), con (vl (P (p % M))) (Φ s) y * con (vl (P (q % M))) (Φ s) y)) + Wf M A B C fun p q r t => 20 * ∑ s, G s (p % M) (q % M) (r % M) (t % M)) = …
    simp only [Wf,S2,sum_comm (s := (univ : Finset (Fin 5 → Bool))),mul_sum (range _)]
    congr! 3 with _ p hp
    --> p : x✝ ∈ range M
    --> ⊢ ∑ x ∈ range M, h x✝ x * (5 * ∑ s, ∫ (y : Cf 4), con (vl (P (x✝ % M))) (Φ s) y * con (vl (P (x % M))) (Φ s) y) = ∑ i ∈ range M, 5 * ∑ x, h x✝ i * ∫ (y : Cf 4), con (vl (P x✝)) (Φ x) y * con (vl (P i)) (Φ x) y
    · refine sum_congr rfl fun q hq => ?_
      --> q : ℕ;  hq : q ∈ range M
      --> ⊢ h x✝ q * (5 * ∑ s, ∫ (y : Cf 4), con (vl (P (x✝ % M))) (Φ s) y * con (vl (P (q % M))) (Φ s) y) = 5 * ∑ x, h x✝ q * ∫ (y : Cf 4), con (vl (P x✝)) (Φ x) y * con (vl (P q)) (Φ x) y
      simp_all only [mem_range,Nat.mod_eq_of_lt]; rw [← mul_sum]; /-> sy : ∀ (p q u t : ℕ), p < M → q < M → u < M → t < M → 20 * ∑ x, G x p q u t = 10 * ∑ s, (G s p q u t + G s q p t u);  p : x✝ < M;  hq : q < M  ⊢ h x✝ q * (5 * ∑ x, …) = 5 * (h x✝ q * ∑ i, ∫ (y : Cf 4), con (vl (P x✝)) (Φ i) y * con (vl (P q)) (Φ i) y) -/ ring
    --> hp : ℕ;  a✝¹ : hp ∈ range 4;  a✝ : x✝ ∈ range 4  ⊢ (long)
    · refine sum_congr rfl fun b hb => sum_congr rfl fun c hc => ?_
      --> b : ℕ;  hb : b ∈ range M;  c : ℕ;  hc : c ∈ range M
      --> ⊢ A hp x✝ b c * (20 * ∑ s, G s (hp % M) (b % M) (x✝ % M) (c % M)) + B hp x✝ b c * (20 * ∑ s, G s (hp % M) (b % M) (c % M) (x✝ % M)) + C hp x✝ b c * (20 * ∑ s, G s (hp % M) (x✝ % M) (b % M) (c % M)) = 10 * ∑ x, (A hp x✝ b c * (G x hp b x✝ c + G x b hp c x✝) + B hp x✝ b c * (G x hp b c x✝ + G x b hp x✝ c) + C hp x✝ b c * (G x hp x✝ b c + G x x✝ hp c b))
      simp only [mem_range] at *
      --> a✝¹ : hp < 4;  a✝ : x✝ < 4;  hb : b < M;  hc : c < M
      simp (disch := omega) only [sy]
      --> ⊢ A hp x✝ b c * (10 * ∑ s, (G s hp b x✝ c + G s b hp c x✝)) + B hp x✝ b c * (10 * ∑ s, (G s hp b c x✝ + G s b hp x✝ c)) + C hp x✝ b c * (10 * ∑ s, (G s hp x✝ b c + G s x✝ hp c b)) = …
      simp only [sum_add_distrib,← mul_sum]; /-> ⊢ A hp x✝ b c * (10 * (∑ x, G x hp b x✝ c + ∑ x, G x b hp c x✝)) + B hp x✝ b c * (10 * (∑ x, G x hp b c x✝ + ∑ x, G x b hp x✝ c)) + C hp x✝ b c * (10 * (∑ x, G x hp x✝ b c + ∑ x, G x x✝ hp c b)) = 10 * (A hp x✝ b c * (∑ x, G x hp b x✝ c + ∑ x, G x b hp c x✝) + B hp x✝ b c * (∑ x, G x hp b c x✝ + ∑ x, G x b hp x✝ c) + C hp x✝ b c * (∑ x, G x hp x✝ b c + ∑ x, G x x✝ hp c b)) -/ ring
  rw [sum_add_distrib,← mul_sum] at r1
  --> r1 : ε * ∑ i, N2 (Φ i) + ∑ x, ∑ p ∈ range M, ∑ q ∈ range M, h p q * ∫ (y : Cf 4), con (vl (P p)) (Φ x) y * con (vl (P q)) (Φ x) y ≤ ∑ i, H1 L 0 (Φ i)
  change ε*sip Φ Φ+_ ≤ _ at r1
  --> r1 : ε * sip Φ Φ + … ≤ ∑ i, H1 L 0 (Φ i)
  apply le_of_mul_le_mul_right _ p; /-> ⊢ (5 * ε - c0 + nuclearRepulsion L) * sip Φ Φ ≤ (molecule 5 3 L).energy f * sip Φ Φ -/ linarith
lemma variational {L f} (h : Sm f) (pa : Pauli 3 f) (i0 : Integrable fun x => f x*f x) (i1 : ∀ i k, Integrable fun x => pd i k f x*pd i k f x) {E}
    (i2 : HI (fun x => kinetic (molecule 5 3 L).mass f x+(molecule 5 3 L).potential x*f x^2) E) (p : 0 < N2 f) :
    (∃ g, (molecule 5 3 L).IsState g) ∧ (molecule 5 3 L).groundEnergy*N2 f ≤ E := by
  have A : ∀ g, SCs g → Pauli 3 g → 0 < N2 g → (∃ g, (molecule 5 3 L).IsState g) ∧ (molecule 5 3 L).groundEnergy*N2 g ≤ (molecule 5 3 L).energy g := fun g c pa p => by
    --> g : Cf 5 → ℝ;  c : SCs g;  pa : Pauli 3 g;  p : 0 < N2 g
    --> ⊢ (∃ g, (molecule 5 3 L).IsState g) ∧ (molecule 5 3 L).groundEnergy * N2 g ≤ (molecule 5 3 L).energy g
    have d := c.p (√(N2 g))⁻¹ 1
    --> d : SCs (pf (√(N2 g))⁻¹ 1 g)
    have s : (molecule 5 3 L).IsState (pf (√(N2 g))⁻¹ 1 g) := ⟨d.1,d.2,fun i j a b x => by simp [pf,pa i j a b],by
      --> ⊢ ∫ (x : Fin 5 → Space), pf (√(N2 g))⁻¹ 1 g x ^ 2 = 1
      simp only [sq]; rw [← N2,N2p,inv_pow,sq_sqrt p.le]; /-> ⊢ (N2 g)⁻¹ * N2 g = 1 -/ field_simp⟩
    have := csInf_le (bdd L) ⟨_,s,rfl⟩
    --> this : sInf ((molecule 5 3 L).energy '' {ψ | (molecule 5 3 L).IsState ψ}) ≤ (molecule 5 3 L).energy (pf (√(N2 g))⁻¹ 1 g)
    rw [d.en,Enp c,inv_pow,sq_sqrt p.le,le_inv_mul_iff₀' p,← c.en] at this
    --> this : sInf ((molecule 5 3 L).energy '' {ψ | (molecule 5 3 L).IsState ψ}) * N2 g ≤ (molecule 5 3 L).energy g
    exact ⟨⟨_,s⟩,this⟩
  obtain ⟨b,c,b0,bs⟩ : ∃ b, SCs b ∧ b 0 = 1 ∧ ∀ (σ : PM) x, b (x ∘ σ) = b x := by
    let β : ContDiffBump (0:Space) := ⟨1,2,by norm_num,by norm_num⟩
    refine ⟨fun x => ∏ i, β (x i),⟨contDiff_prod fun i _ => β.contDiff.comp (contDiff_apply ℝ Space i),.intro (isCompact_univ_pi fun _ => β.hasCompactSupport) fun x hx => ?_⟩,by simp [β.one_of_mem_closedBall (Metric.mem_closedBall_self β.rIn_pos.le)],fun σ x => Equiv.prod_comp σ fun i => β (x i)⟩
    --> x : Cf 5;  hx : x ∉ Set.univ.pi fun x => tsupport ↑β  ⊢ ∏ i, ↑β (x i) = 0
    exact by_contra fun k => hx fun i _ => subset_tsupport _ (prod_ne_zero_iff.1 k i (mem_univ _))
  let g (ε : ℝ) x := b (ε • x)*f x
  have sm : ∀ ε, Sm (g ε) := fun ε => (c.1.comp (contDiff_const_smul ε)).mul h
  have dg : ∀ ε i k x, pd i k (g ε) x = ε*pd i k b (ε • x)*f x+b (ε • x)*pd i k f x := fun ε i k x => by
    --> ε : ℝ;  i : Fin 5;  k : Fin 3;  x : Cf 5
    --> ⊢ pd i k (g ε) x = ε * pd i k b (ε • x) * f x + b (ε • x) * pd i k f x
    have := ((pd_d c.1 i k (ε • x)).comp_of_eq 0 ((hasDerivAt_id' 0).const_mul ε) (by simp)).fun_mul (pd_d h i k x)
    --> this : HasDerivAt (fun i_1 => ((fun t => b (ε • x + t • Pi.single i (ee k))) ∘ fun y => ε * y) i_1 * f (x + i_1 • Pi.single i (ee k))) (pd i k b (ε • x) * (ε * 1) * f (x + 0 • Pi.single i (ee k)) + ((fun t => b (ε • x + t • Pi.single i (ee k))) ∘ fun y => ε * y) 0 * pd i k f x) 0
    refine (pd_d (sm ε) i k x).unique ((this.congr_deriv (by simp [mul_comm])).congr_of_eventuallyEq (.of_forall fun t => by simp [g,mul_smul]))
  have D : ∀ {u w : Cf 5 → ℝ}, CC u → Integrable w → ∃ F : ℝ → ℝ, Continuous F ∧ ∀ ε, HI (fun x => u (ε • x)*w x) (F ε) := fun {u w} c i => by
    --> u w : Cf 5 → ℝ;  c : CC u;  i : Integrable w volume
    --> ⊢ ∃ F, Continuous F ∧ ∀ (ε : ℝ), HI (fun x => u (ε • x) * w x) (F ε)
    obtain ⟨C,k⟩ := c.1.bounded_above_of_compact_support c.2
    --> C : ℝ;  k : ∀ (x : Cf 5), ‖u x‖ ≤ C
    have := c.1
    --> this : Continuous u
    have I : ∀ ε : ℝ, Integrable fun x => u (ε • x)*w x := fun ε => i.bdd_mul (Continuous.aestronglyMeasurable (by fun_prop)) (.of_forall fun _ => k _)
    exact ⟨_,continuous_of_dominated (fun ε => (I ε).1) (fun ε => .of_forall fun x => by grw [norm_mul,k]) (i.norm.const_mul C) (.of_forall fun x => by fun_prop),fun ε => .of (I ε)⟩
  have l2 : ∀ {u : Cf 5 → ℝ}, Continuous u → (Integrable fun x => u x*u x) → MemLp u 2 := fun c i => (memLp_two_iff_integrable_sq c.aestronglyMeasurable).2 (by simpa only [sq])
  obtain ⟨N,Nc,hN⟩ := D c.cc.sq i0
  --> N : ℝ → ℝ;  Nc : Continuous N
  --> hN : ∀ (ε : ℝ), HI (fun x => b (ε • x) * b (ε • x) * (f x * f x)) (N ε)
  obtain ⟨F,Fc,hF⟩ := D c.cc.sq i2.1
  --> F : ℝ → ℝ;  Fc : Continuous F
  --> hF : ∀ (ε : ℝ), HI (fun x => b (ε • x) * b (ε • x) * (kinetic (molecule 5 3 L).mass f x + (molecule 5 3 L).potential x * f x ^ 2)) (F ε)
  choose G Gc hG using fun i k => D (c.d i k).sq i0
  --> G : Fin 5 → Fin 3 → ℝ → ℝ;  Gc : ∀ (i : Fin 5) (k : Fin 3), Continuous (G i k)
  --> hG : ∀ (i : Fin 5) (k : Fin 3) (ε : ℝ), HI (fun x => pd i k b (ε • x) * pd i k b (ε • x) * (f x * f x)) (G i k ε)
  choose K Kc hK using fun i k => D ((c.d i k).mul c.cc.1) ((l2 h.continuous i0).integrable_mul (l2 (pd_c h i k) (i1 i k)))
  --> K : Fin 5 → Fin 3 → ℝ → ℝ;  Kc : ∀ (i : Fin 5) (k : Fin 3), Continuous (K i k)
  --> hK : ∀ (i : Fin 5) (k : Fin 3) (ε : ℝ), HI (fun x => pd i k b (ε • x) * b (ε • x) * (f * pd i k f) x) (K i k ε)
  have n : ∀ ε, N2 (g ε) = N ε := fun ε => ((hN ε).eq (fun x => by simp only [g]; ring) rfl).2
  have e : ∀ ε, (molecule 5 3 L).energy (g ε) = F ε+∑ i, ∑ k, (ε^2/2*G i k ε+ε*K i k ε) := fun ε =>
    (((hF ε).add (.sum _ fun i => .sum _ fun k => ((hG i k ε).cm _).add ((hK i k ε).cm _))).eq (fun x => by
      --> ε : ℝ;  x : Cf 5
      --> ⊢ kinetic (molecule 5 3 L).mass (g ε) x + (molecule 5 3 L).potential x * g ε x ^ 2 = b (ε • x) * b (ε • x) * (kinetic (molecule 5 3 L).mass f x + (molecule 5 3 L).potential x * f x ^ 2) + ∑ i, ∑ i_1, (ε ^ 2 / 2 * (pd i i_1 b (ε • x) * pd i i_1 b (ε • x) * (f x * f x)) + ε * (pd i i_1 b (ε • x) * b (ε • x) * (f * pd i i_1 f) x))
      simp only [kinetic,← pd.eq_1,dg,Fin.sum_univ_five,Fin.sum_univ_three,molecule]; simp only [g,Pi.mul_apply]; ring) rfl).2
  have n0 : N 0 = N2 f := by simp [← n,g,b0]
  have ev : ∀ᶠ ε in 𝓝[≠] (0:ℝ), (∃ g, (molecule 5 3 L).IsState g) ∧ (molecule 5 3 L).groundEnergy*N ε ≤ F ε+∑ i, ∑ k, (ε^2/2*G i k ε+ε*K i k ε) := by
    filter_upwards [self_mem_nhdsWithin,nhdsWithin_le_nhds ((Nc.tendsto 0).eventually_const_lt (n0 ▸ p))] with ε a k
    --> ε : ℝ;  a : ε ∈ {0}ᶜ;  k : 0 < N ε
    rw [← e,← n]
    --> ⊢ (∃ g, (molecule 5 3 L).IsState g) ∧ (molecule 5 3 L).groundEnergy * N2 (g ε) ≤ (molecule 5 3 L).energy (g ε)
    exact A _ ⟨sm ε,(c.2.comp_smul a).mul_right⟩ (fun i j u v x => by simp only [g,pa i j u v,mul_neg]; rw [← bs (Equiv.swap i j) (ε • x)]; rfl) (by rwa [n])
  refine ⟨ev.exists.choose_spec.1,?_⟩
  --> ⊢ (molecule 5 3 L).groundEnergy * N2 f ≤ E
  have := le_of_tendsto_of_tendsto (Continuous.continuousWithinAt (by fun_prop)) (Continuous.continuousWithinAt (by fun_prop)) (ev.mono fun _ h => h.2)
  --> this : (molecule 5 3 L).groundEnergy * N 0 ≤ F 0 + ∑ i, ∑ k, (0 ^ 2 / 2 * G i k 0 + 0 * K i k 0)
  simpa [n0,← (hF 0).2,b0,i2.2] using this
end
end

section
open MeasureTheory Real Finset
noncomputable section
namespace Numerics
def lc (n : ℕ) (c f : ℕ → ℝ) := ∑ a ∈ range n, c a*f a
lemma lc_comm (n m c d) (f : R2) : lc n c (fun a => lc m d fun b => f a b) = lc m d fun b => lc n c fun a => f a b := by
  simp only [lc,mul_sum]; rw [sum_comm]; /-> ⊢ ∑ y ∈ range m, ∑ x ∈ range n, c x * (d y * f x y) = ∑ x ∈ range m, ∑ i ∈ range n, d x * (c i * f i x) -/ simp only [mul_left_comm]
lemma lc_cg {n c} {f g : ℕ → ℝ} (h : ∀ a < n, f a = g a) : lc n c f = lc n c g := sum_congr rfl fun a k => by rw [h a (mem_range.1 k)]
lemma S2_cg {n} {f g : R2} (h : ∀ a < n, ∀ b < n, f a b = g a b) : S2 n f = S2 n g := sum_congr rfl fun a k => sum_congr rfl fun b l => h a (mem_range.1 k) b (mem_range.1 l)
lemma S2_sw (n) (f : R2) : S2 n f = S2 n fun a b => f b a := sum_comm
lemma S2_add (n) (f g : R2) : S2 n (fun a b => f a b+g a b) = S2 n f+S2 n g := by simp only [S2,sum_add_distrib]
lemma S2_mul (n c) (f : R2) : S2 n (fun a b => c*f a b) = c*S2 n f := by simp only [S2,mul_sum]
lemma S2_sum (n m) (f : ℕ → R2) : ∑ i ∈ range m, S2 n (f i) = S2 n fun a b => ∑ i ∈ range m, f i a b := by
  unfold S2; rw [sum_comm]; /-> ⊢ ∑ y ∈ range n, ∑ x ∈ range m, ∑ q ∈ range n, f x y q = ∑ p ∈ range n, ∑ q ∈ range n, (fun a b => ∑ i ∈ range m, f i a b) p q -/ exact sum_congr rfl fun _ _ => sum_comm
lemma S2_comm (n m) (f : R4) : S2 m (fun i j => S2 n (f i j)) = S2 n fun a b => S2 m fun i j => f i j a b := by
  rw [S2]; simp only [S2_sum]; /-> ⊢ (S2 n fun a b => ∑ i ∈ range m, ∑ i_1 ∈ range m, f i i_1 a b) = S2 n fun a b => S2 m fun i j => f i j a b -/ rfl
lemma S2_tr (n m) (c r A : R2) : S2 m (fun p q => r p q*lc n (c p) fun a => lc n (c q) (A a)) = S2 n fun a b => (∑ p ∈ range m, c p a*∑ q ∈ range m, c q b*r p q)*A a b := by
  simp only [lc,mul_sum,sum_mul]
  --> ⊢ (S2 m fun p q => ∑ x ∈ range n, ∑ i ∈ range n, r p q * (c p x * (c q i * A x i))) = S2 n fun a b => ∑ x ∈ range m, ∑ i ∈ range m, c x a * (c i b * r x i) * A a b
  refine (S2_comm n m _).trans (S2_cg fun _ _ _ _ => S2_cg fun _ _ _ _ => by ring)
lemma sum_lt {m n} (h : m ≤ n) (f : ℕ → ℝ) : ∑ a ∈ range n, (if a < m then f a else 0) = ∑ a ∈ range m, f a := by
  rw [← sum_filter]; congr 1; ext; simp; omega
lemma S2_lt {m n} (h : m ≤ n) (f : R2) : S2 n (fun a b => if a < m then if b < m then f a b else 0 else 0) = S2 m f := by
  simp only [S2,sum_ite_irrel,sum_const_zero,sum_lt h]
lemma sum_rm (m n) (f : ℕ → ℝ) : ∑ x ∈ range (m*n), f x = ∑ i ∈ range m, ∑ b ∈ range n, f (i*n+b) := by
  induction m with
  | zero => simp
  | succ m ih => rw [add_one_mul,sum_range_add,ih,sum_range_succ]
lemma de_ (a b) : de a b = Fk.δ a b := rfl
def cen (i : ℕ) : Space := !₂[ce i 0,ce i 1,ce i 2]
def nuc (A : ℕ) : Space := !₂[nx A,0,nz A]
lemma al0 (i) : 0 < al i := exp_pos _
def gg (i : ℕ) := GG (al i) (cen i)
lemma B0_ (x) : B0 x = F0 x := by
  simp only [B0]; split_ifs with h
  --> h : x < 123e-8  ⊢ boys 0 x = F0 x
  · simp [boys,F0]
  --> h : ¬x < 123e-8  ⊢ hsp * erf √x / √x = F0 x
  have p : 0 < x := by linarith
  have := intervalIntegral.integral_comp_mul_left (a := 0) (b := 1) (fun t => exp (-t^2)) (sqrt_pos.2 p).ne'
  --> this : ∫ (x_1 : ℝ) in 0..1, rexp (-(√x * x_1) ^ 2) = (√x)⁻¹ • ∫ (x : ℝ) in √x * 0..√x * 1, rexp (-x ^ 2)
  simp only [mul_pow,sq_sqrt p.le,mul_zero,mul_one,← neg_mul,smul_eq_mul] at this
  --> this : ∫ (x_1 : ℝ) in 0..1, rexp (-x * x_1 ^ 2) = (√x)⁻¹ * ∫ (x : ℝ) in 0..√x, rexp (-x ^ 2)
  rw [F0,this,hsp,erf]; field_simp
lemma kn_ : kn = kk := by ext k a d; simp only [kn,B0_]; /-> k : ℕ;  a d : ℝ  ⊢ (if k = 0 then 2 * a / cpi * F0 (a * d) * √(cpi / a) else (rexp (-(a * d)) + (1 + 2 * (a * d)) * F0 (a * d)) * √(cpi / a) / cpi) = kk k a d -/ rfl
lemma rr_ (A B : Space) : rr A B^2 = sq3 (B 0-A 0) (B 1-A 1) (B 2-A 2) := by rw [rr_sq]; simp only [sq]; /-> ⊢ yy A 0 B * yy A 0 B + yy A 1 B * yy A 1 B + yy A 2 B * yy A 2 B = … -/ rfl
lemma d2_ (a b) : d2 a b = rr (cen a) (cen b)^2 := by rw [rr_]; /-> ⊢ d2 a b = sq3 ((cen b).ofLp 0 - (cen a).ofLp 0) ((cen b).ofLp 1 - (cen a).ofLp 1) ((cen b).ofLp 2 - (cen a).ofLp 2) -/ rfl
def cm (a b : ℕ) : Space := !₂[mc a b 0,mc a b 1,mc a b 2]
lemma cm_ (a b) : mid (al a) (al b) (cen a) (cen b) = cm a b := by ext i; /-> i : Fin 3  ⊢ (mid (al a) (al b) (cen a) (cen b)).ofLp i = (cm a b).ofLp i -/ fin_cases i <;> simp [mid,cen,cm,mc] <;> ring
lemma mS_ (a b) : mS a b = ov (al a) (al b) (cen a) (cen b) := by rw [mS,d2_]; /-> ⊢ rexp (-mu a b * rr (cen a) (cen b) ^ 2) * vo (al a + al b) = ov (al a) (al b) (cen a) (cen b) -/ rfl
lemma ggS (a b) : bS (gg a) (gg b) = mS a b := by rw [mS_]; /-> ⊢ (bS (gg a)) (gg b) = ov (al a) (al b) (cen a) (cen b) -/ exact GG_S (al0 _) (al0 _) _ _
lemma ggD (a b) : bD (gg a) (gg b) = mD a b := by rw [mD,mS_,d2_]; /-> ⊢ (bD (gg a)) (gg b) = ov (al a) (al b) (cen a) (cen b) * mu a b * (6 - 4 * mu a b * rr (cen a) (cen b) ^ 2) -/ exact GG_D (al0 _) (al0 _) _ _
lemma ggU' (c a b) : bU c (gg a) (gg b) = mS a b*kn 0 (al a+al b) (rr (cm a b) c^2) := by rw [mS_,kn_,← cm_]; /-> ⊢ ((bU c) (gg a)) (gg b) = ov (al a) (al b) (cen a) (cen b) * kk 0 (al a + al b) (rr (mid (al a) (al b) (cen a) (cen b)) c ^ 2) -/ exact GG_U (al0 _) (al0 _) _ _ _
lemma ggU (A a b) : bU (nuc A) (gg a) (gg b) = mK 0 A a b := by rw [ggU',rr_]; /-> ⊢ mS a b * kn 0 (al a + al b) (sq3 ((nuc A).ofLp 0 - (cm a b).ofLp 0) ((nuc A).ofLp 1 - (cm a b).ofLp 1) ((nuc A).ofLp 2 - (cm a b).ofLp 2)) = mK 0 A a b -/ rfl
lemma ggR (A a b) : bR (nuc A) (gg a) (gg b) = mK 1 A a b := by rw [gg,gg,GG_R (al0 _) (al0 _),← mS_,← kn_,cm_,rr_]; /-> ⊢ mS a b * kn 1 (al a + al b) (sq3 ((nuc A).ofLp 0 - (cm a b).ofLp 0) ((nuc A).ofLp 1 - (cm a b).ofLp 1) ((nuc A).ofLp 2 - (cm a b).ofLp 2)) = mK 1 A a b -/ rfl
def cmb (n : ℕ) (c : ℕ → ℝ) (g : ℕ → HH) := ∑ a ∈ range n, c a • g a
lemma cmb_l (B : BF) (n c g v) : B (cmb n c g) v = lc n c fun a => B (g a) v := by simp [cmb,lc]
lemma cmb_r (B : BF) (n c g v) : B v (cmb n c g) = lc n c fun a => B v (g a) := by simp [cmb,lc]
lemma cmb_b (B : BF) (n c g m d h) : B (cmb n c g) (cmb m d h) = lc n c fun a => lc m d fun b => B (g a) (h b) := by rw [cmb_l]; /-> ⊢ (lc n c fun a => (B (g a)) (cmb m d h)) = lc n c fun a => lc m d fun b => (B (g a)) (h b) -/ simp only [cmb_r]
def EI (k : ℕ) (a b c d : HH) (z : Space × Space) := (vl a z.1*vl b z.1)*(vl c z.2*vl d z.2)*krn k ‖z.1-z.2‖
def PA := ∀ a < NP, ∀ b < NP, pa (tri a b) = max a b ∧ pb (tri a b) = min a b
def pg (k : ℕ) (a : ℕ) := gg (pr k a)
def g4 (k a b c d : ℕ) := er k (tri a b) (tri c d)
lemma tri_s (a b) : tri a b = tri b a := by simp only [tri,max_comm,min_comm]
lemma er_s (k x y) : er k x y = er k y x := by unfold er sq3; congr 1; ring; /-> ⊢ kn k (pe k x * pe k y / (pe k x + pe k y)) ((pc k y 0 - pc k x 0) * (pc k y 0 - pc k x 0) + (pc k y 1 - pc k x 1) * (pc k y 1 - pc k x 1) + (pc k y 2 - pc k x 2) * (pc k y 2 - pc k x 2)) = kn k (pe k y * pe k x / (pe k y + pe k x)) ((pc k x 0 - pc k y 0) * (pc k x 0 - pc k y 0) + (pc k x 1 - pc k y 1) * (pc k x 1 - pc k y 1) + (pc k x 2 - pc k y 2) * (pc k x 2 - pc k y 2)) -/ congr 1 <;> ring
lemma g4_hi (h : PA) (k) {a b c d} (ha : a < NP) (hb : b < NP) (hc : c < NP) (hd : d < NP) : HI (EI k (pg k a) (pg k b) (pg k c) (pg k d)) (g4 k a b c d) := by
  have p : ∀ x, 0 < pe k x := fun _ => add_pos (al0 _) (al0 _)
  have : ∀ a < NP, ∀ b < NP, ∃ K, po k (tri a b) = K*vol (pe k (tri a b)) ∧ ∀ x, vl (pg k a) x*vl (pg k b) x = K*gs (pe k (tri a b)) (cm (pr k (pa (tri a b))) (pr k (pb (tri a b)))) x := fun a ha b hb => by
    --> ha✝ : a✝ < NP;  hb✝ : b✝ < NP
    --> ⊢ ∃ K, po k (tri a b) = K * vol (pe k (tri a b)) ∧ ∀ (x : Space), vl (pg k a) x * vl (pg k b) x = K * gs (pe k (tri a b)) (cm (pr k (pa (tri a b))) (pr k (pb (tri a b)))) x
    refine ⟨_,mS_ _ _,fun x => ?_⟩
    --> x : Space
    --> ⊢ vl (pg k a) x * vl (pg k b) x = gs (al (pr k (pa (tri a b))) * al (pr k (pb (tri a b))) / (al (pr k (pa (tri a b))) + al (pr k (pb (tri a b))))) (cen (pr k (pa (tri a b)))) (cen (pr k (pb (tri a b)))) * …
    rw [pe,← cm_,← gs_mul _ _ (p _)]
    --> ⊢ vl (pg k a) x * vl (pg k b) x = gs (al (pr k (pa (tri a b)))) (cen (pr k (pa (tri a b)))) x * gs (al (pr k (pb (tri a b)))) (cen (pr k (pb (tri a b)))) x
    simp only [h a ha b hb,pg,gg,GG_ (al0 _)]; /-> ⊢ gs (al (pr k a)) (cen (pr k a)) x * gs (al (pr k b)) (cen (pr k b)) x = gs (al (pr k (max a b))) (cen (pr k (max a b))) x * gs (al (pr k (min a b))) (cen (pr k (min a b))) x -/ rcases le_total a b with l|l <;> simp [l,mul_comm]
  obtain ⟨K,a1,a2⟩ := this a ha b hb; obtain ⟨L,b1,b2⟩ := this c hc d hd
  --> K : ℝ;  a1 : po k (tri a b) = K * vol (pe k (tri a b))
  --> a2 : ∀ (x : Space), vl (pg k a) x * vl (pg k b) x = K * gs (pe k (tri a b)) (cm (pr k (pa (tri a b))) (pr k (pb (tri a b)))) x
  --> L : ℝ;  b1 : po k (tri c d) = L * vol (pe k (tri c d))
  --> b2 : ∀ (x : Space), vl (pg k c) x * vl (pg k d) x = L * gs (pe k (tri c d)) (cm (pr k (pa (tri c d))) (pr k (pb (tri c d)))) x
  unfold EI; simp only [a2,b2,g4]; generalize tri a b = x at *; generalize tri c d = y at *
  --> x : ℕ;  a1 : po k x = K * vol (pe k x)
  --> a2 : ∀ (x_1 : Space), vl (pg k a) x_1 * vl (pg k b) x_1 = K * gs (pe k x) (cm (pr k (pa x)) (pr k (pb x))) x_1
  --> y : ℕ;  b1 : po k y = L * vol (pe k y)
  --> b2 : ∀ (x : Space), vl (pg k c) x * vl (pg k d) x = L * gs (pe k y) (cm (pr k (pa y)) (pr k (pb y))) x
  --> ⊢ HI (fun z => K * gs (pe k x) (cm (pr k (pa x)) (pr k (pb x))) z.1 * (L * gs (pe k y) (cm (pr k (pa y)) (pr k (pb y))) z.2) * krn k ‖z.1 - z.2‖) (er k x y)
  refine ((gs_KK (p x) (p y) (cm (pr k (pa x)) (pr k (pb x))) (cm (pr k (pa y)) (pr k (pb y))) k).cm (K*L)).eq (fun z => by ring) ?_
  --> ⊢ er k x y = K * L * (vol (pe k x) * vol (pe k y) * kk k (pe k x * pe k y / (pe k x + pe k y)) (rr (cm (pr k (pa x)) (pr k (pb x))) (cm (pr k (pa y)) (pr k (pb y))) ^ 2))
  simp [er,a1,b1,kn_,rr_,cm,pc]; ring
lemma fo_ (k) {n a b c d} (ha : a < n) (hb : b < n) (hc : c < n) (hd : d < n) :
    fo k (pcount n) (fx (pcount n) (tri a b) (tri c d)) (fy (pcount n) (tri a b) (tri c d)) = ec k (tri a b) (tri c d) := by
  have : ∀ a < n, ∀ b < n, tri a b < pcount n := fun a ha b hb => by
    --> ha✝ : a✝ < n;  hb✝ : b✝ < n  ⊢ tri a b < pcount n
    have := max_lt ha hb
    --> this : max a b < n
    have : max a b*(max a b+1)+2*max a b+2 ≤ n*(n+1) := by (generalize max a b = m at *; /-> m : ℕ;  this : m < n  ⊢ m * (m + 1) + 2 * m + 2 ≤ n * (n + 1) -/ nlinarith [Nat.mul_le_mul (show m+1 ≤ n from this) (show m+2 ≤ n+1 by omega)])
    unfold tri pcount; /-> ⊢ max a b * (max a b + 1) / 2 + min a b < n * (n + 1) / 2 -/ omega
  have p := this a ha b hb; have q := this c hc d hd
  --> p : tri a b < pcount n;  q : tri c d < pcount n
  generalize tri a b = x at *; generalize tri c d = y at *
  --> x : ℕ;  p : x < pcount n;  y : ℕ;  q : y < pcount n
  --> ⊢ fo k (pcount n) (fx (pcount n) x y) (fy (pcount n) x y) = ec k x y
  trans ec k (max x y) (min x y)
  --> ⊢ fo k (pcount n) (fx (pcount n) x y) (fy (pcount n) x y) = ec k (max x y) (min x y)
  · unfold fo fx fy; split_ifs <;> first | rfl | omega | (congr 1 <;> omega)
  --> ⊢ ec k (max x y) (min x y) = ec k x y
  · rcases le_total x y with l|l <;> simp [l,ec,er_s k y x,max_comm (sx y)]
def CH (k n : ℕ) (C : R2) (p q r s : ℕ) := lc n (C s) fun d => lc n (C r) fun c => lc n (C q) fun b => lc n (C p) fun a => g4 k a b c d
lemma CH1 (k n C p q r s) : CH k n C p q r s = CH k n C q p r s := by
  refine lc_cg fun _ _ => lc_cg fun _ _ => ?_; rw [lc_comm]; /-> x✝² : x✝³ < n;  x✝ : x✝¹ < n  ⊢ (lc n (C p) fun b => lc n (C q) fun a => g4 k b a x✝¹ x✝³) = lc n (C p) fun b => lc n (C q) fun a => g4 k a b x✝¹ x✝³ -/ simp only [g4,tri_s]
lemma CH2 (k n C p q r s) : CH k n C p q r s = CH k n C p q s r := by unfold CH; rw [lc_comm]; /-> ⊢ (lc n (C r) fun b => lc n (C s) fun a => lc n (C q) fun b_1 => lc n (C p) fun a_1 => g4 k a_1 b_1 b a) = lc n (C r) fun d => lc n (C s) fun c => lc n (C q) fun b => lc n (C p) fun a => g4 k a b c d -/ simp only [g4,tri_s]
lemma CH3 (k n C p q r s) : CH k n C p q r s = CH k n C r s p q := by
  unfold CH; simp only [lc_comm n n (C r) (C q),lc_comm n n (C r) (C p),lc_comm n n (C s) (C q),lc_comm n n (C s) (C p)]; /-> ⊢ (lc n (C q) fun b => lc n (C p) fun b_1 => lc n (C s) fun a => lc n (C r) fun a_1 => g4 k b_1 b a_1 a) = lc n (C q) fun d => lc n (C p) fun c => lc n (C s) fun b => lc n (C r) fun a => g4 k a b c d -/ simp only [g4,er_s]
lemma HI_lc {X : Type} [MeasureSpace X] {n} (c) {f : ℕ → X → ℝ} {v : ℕ → ℝ} (h : ∀ i < n, HI (f i) (v i)) : HI (fun x => lc n c fun i => f i x) (lc n c v) := by
  simp only [lc,sum_range]; /-> ⊢ HI (fun x => ∑ i, c ↑i * f (↑i) x) (∑ i, c ↑i * v ↑i) -/ exact .sum _ fun i => (h _ i.2).cm _
lemma CH_hi (h : PA) (k) {n} (l : n ≤ NP) (C : R2) (p q r s) : HI (EI k (cmb n (C p) (pg k)) (cmb n (C q) (pg k)) (cmb n (C r) (pg k)) (cmb n (C s) (pg k))) (CH k n C p q r s) := by
  refine (HI_lc (C s) fun d hd => HI_lc (C r) fun c hc => HI_lc (C q) fun b hb => HI_lc (C p) fun a ha => g4_hi h k (ha.trans_le l) (hb.trans_le l) (hc.trans_le l) (hd.trans_le l)).eq (fun z => ?_) rfl
  --> z : Space × Space
  --> ⊢ EI k (cmb n (C p) (pg k)) (cmb n (C q) (pg k)) (cmb n (C r) (pg k)) (cmb n (C s) (pg k)) z = lc n (C s) fun i => lc n (C r) fun i_1 => lc n (C q) fun i_2 => lc n (C p) fun i_3 => EI k (pg k i_3) (pg k i_2) (pg k i_1) (pg k i) z
  have a : ∀ c f (w : ℝ), lc n c (fun a => f a*w) = lc n c f*w := by simp [lc,sum_mul,mul_assoc]
  have b : ∀ c f (w : ℝ), lc n c (fun a => w*f a) = w*lc n c f := by simp [lc,mul_sum,mul_left_comm]
  simp only [EI,a,b]; /-> ⊢ vl (cmb n (C p) (pg k)) z.1 * vl (cmb n (C q) (pg k)) z.1 * (vl (cmb n (C r) (pg k)) z.2 * vl (cmb n (C s) (pg k)) z.2) * krn k ‖z.1 - z.2‖ = ((lc n (C p) fun a => vl (pg k a) z.1) * lc n (C q) fun a => vl (pg k a) z.1) * ((lc n (C r) fun a => vl (pg k a) z.2) * lc n (C s) fun a => vl (pg k a) z.2) * krn k ‖z.1 - z.2‖ -/ simp [cmb,lc]
def LL (t : ℝ) := still ++ shifted t moving
lemma LL_ (t) : LL t = [(4,nuc 0),(2,nuc 1),(1,!₂[0,0,t])] := by
  simp [LL,still,shifted,moving,nuc,nx,nz]
lemma hB_ (t u v) : hB (LL t) u v = bD u v/2-4*bU (nuc 0) u v-2*bU (nuc 1) u v-bU !₂[0,0,t] u v := by simp [hB,LL_]; /-> ⊢ 2⁻¹ * (bD u) v - (4 * ((bU (nuc 0)) u) v + (2 * ((bU (nuc 1)) u) v + ((bU !₂[0, 0, t]) u) v)) = … -/ ring
lemma rep_ {t} (h : 0 < t) : nuclearRepulsion (LL t) = rep t := by
  simp [LL_,nuclearRepulsion,EuclideanSpace.norm_eq,Fin.sum_univ_three,nuc,nx,nz,rep,sqrt_sq h.le]; /-> ⊢ 4 * 2 / √(0.467 ^ 2 + 2.743 ^ 2) + 4 / t + 2 / √(0.467 ^ 2 + (-2.743 - t) ^ 2) = 8 / √(0.467 ^ 2 + 2.743 ^ 2) + 4 / t + 2 / √(0.467 ^ 2 + (2.743 + t) ^ 2) -/ ring_nf
end Numerics
end
end

section
open MeasureTheory Real Finset
noncomputable section
namespace Numerics
def Smo (u : HH) := Sm (vl u) ∧ ∀ k x, HasDerivAt (fun t : ℝ => vl u (x+t • ee k)) (dv k u x) 0
lemma gg_smo (i) : Smo (gg i) := by
  simp only [Smo,gg,GG_ (al0 i),GGd (al0 i)]
  --> ⊢ Sm (gs (al i) (cen i)) ∧ ∀ (k : Fin 3) (x : Space), HasDerivAt (fun t => gs (al i) (cen i) (x + t • ee k)) (-2 * al i * yy (cen i) k x * gs (al i) (cen i) x) 0
  refine ⟨(contDiff_const.mul ((contDiff_id.sub contDiff_const).norm_sq ℝ)).exp,fun k x => ?_⟩
  --> k : Fin 3;  x : Space
  refine ((((((hasDerivAt_id' (0:ℝ)).smul_const (ee k)).const_add x).sub_const (cen i)).norm_sq.const_mul (-al i)).exp).congr_deriv ?_
  --> ⊢ rexp (-al i * ‖x + 0 • ee k - cen i‖ ^ 2) * (-al i * (2 * inner ℝ (x + 0 • ee k - cen i) (1 • ee k))) = -2 * al i * yy (cen i) k x * gs (al i) (cen i) x
  simp [gs,rr,yy,EuclideanSpace.inner_single_right]; /-> ⊢ rexp (-(al i * ‖x - cen i‖ ^ 2)) * (al i * (2 * (x.ofLp k - (cen i).ofLp k))) = 2 * al i * (x.ofLp k - (cen i).ofLp k) * rexp (-(al i * ‖x - cen i‖ ^ 2)) -/ ring
lemma cmb_smo (n c k) : Smo (cmb n c (pg k)) := by
  have : vl (cmb n c (pg k)) = fun x => ∑ a ∈ range n, c a*vl (pg k a) x := by ext; /-> x✝ : Space  ⊢ vl (cmb n c (pg k)) x✝ = ∑ a ∈ range n, c a * vl (pg k a) x✝ -/ simp [cmb]
  rw [Smo,this]
  --> ⊢ (Sm fun x => ∑ a ∈ range n, c a * vl (pg k a) x) ∧ ∀ (k_1 : Fin 3) (x : Space), HasDerivAt (fun t => (fun x => ∑ a ∈ range n, c a * vl (pg k a) x) (x + t • ee k_1)) ((dv k_1) (cmb n c (pg k)) x) 0
  exact ⟨.sum fun a _ => contDiff_const.mul (gg_smo _).1,fun j x => (HasDerivAt.fun_sum fun a _ => ((gg_smo _).2 j x).const_mul _).congr_deriv (by simp [cmb,pg])⟩
def ph (p : ℕ) := cmb NU (CU p) (pg 0)
abbrev Oc := Fin 5 → ℕ
def TT (o : Oc) (x : Cf 5) := ∏ r, vl (ph (o r)) (x r)
def TD (i : Fin 5) (k : Fin 3) (o : Oc) (x : Cf 5) := dv k (ph (o i)) (x i)*px i i fun r => vl (ph (o r)) (x r)
lemma TT_d (i k o x) : HasDerivAt (fun t : ℝ => TT o (x+t • (Pi.single i (ee k) : Cf 5))) (TD i k o x) 0 := by
  refine (((cmb_smo _ _ _).2 k (x i)).mul_const _).congr_of_eventuallyEq (.of_forall fun t => ?_)
  --> t : ℝ
  --> ⊢ … t = (fun y => vl (cmb NU (CU (o i)) (pg 0)) (x i + y • ee k) * px i i fun r => vl (ph (o r)) (x r)) t
  simp only [TT,← px1]; refine prod_congr rfl fun r _ => ?_
  --> r : Fin 5;  x✝ : r ∈ univ
  --> ⊢ vl (ph (o r)) ((x + t • Pi.single i (ee k)) r) = if r = i then vl (cmb NU (CU (o i)) (pg 0)) (x i + t • ee k) else vl (ph (o r)) (x r)
  split_ifs with h <;> simp [h,ph]
lemma uS_ (p q) : uS p q = bS (ph p) (ph q) := by simp only [ph,cmb_b,pg,ggS]; /-> ⊢ uS p q = lc NU (CU p) fun a => lc NU (CU q) fun b => mS (pr 0 a) (pr 0 b) -/ rfl
def m1 (h : R2) (o l : Oc) := ∑ i, h (o i) (l i)*px i i fun r => uS (o r) (l r)
def m2 (o l : Oc) := ∑ i, ∑ j ∈ Iio i, CH 0 NU CU (o i) (l i) (o j) (l j)*px i j fun r => uS (o r) (l r)
def qq {I : Type} (s : Finset I) (w : I → ℝ) (f : I → I → ℝ) := ∑ a ∈ s, w a*∑ b ∈ s, w b*f a b
lemma expand (hp : PA) (hn : NU ≤ NP) {I : Type} (s : Finset I) (w : I → ℝ) (o : I → Oc) (L) (pa : Pauli 3 fun x => ∑ a ∈ s, w a*TT (o a) x)
    (p : 0 < qq s w fun a b => m1 uS (o a) (o b)) : (∃ g, (molecule 5 3 L).IsState g) ∧
    ((molecule 5 3 L).groundEnergy-nuclearRepulsion L)*(qq s w fun a b => m1 uS (o a) (o b))/5 ≤ (qq s w fun a b => m1 (fun p q => hB L (ph p) (ph q)) (o a) (o b))+qq s w fun a b => m2 (o a) (o b) := by
  set f := fun x => ∑ a ∈ s, w a*TT (o a) x
  have sm : Sm f := .sum fun a _ => contDiff_const.mul (contDiff_prod fun r _ => (cmb_smo _ _ _).1.comp (contDiff_apply ℝ Space r))
  have d : ∀ i k x, pd i k f x = ∑ a ∈ s, w a*TD i k (o a) x := fun i k x => (pd_d sm i k x).unique (HasDerivAt.fun_sum fun a _ => (TT_d _ _ _ _).const_mul _)
  have Q : ∀ {F : I → I → Cf 5 → ℝ} {v : I → I → ℝ}, (∀ a b, HI (F a b) (v a b)) → HI (fun x => qq s w fun a b => F a b x) (qq s w v) := fun h => .sum _ fun a => (HI.sum _ fun b => (h a b).cm _).cm _
  have mu : ∀ u : I → ℝ, (∑ a ∈ s, w a*u a)*(∑ a ∈ s, w a*u a) = qq s w fun a b => u a*u b := fun u => by
    --> u : I → ℝ  ⊢ (∑ a ∈ s, w a * u a) * ∑ a ∈ s, w a * u a = qq s w fun a b => u a * u b
    rw [sum_mul_sum]; simp only [qq,mul_sum]; congr! 2; /-> x✝¹ : I;  a✝¹ : x✝¹ ∈ s;  x✝ : I;  a✝ : x✝ ∈ s  ⊢ w x✝¹ * u x✝¹ * (w x✝ * u x✝) = w x✝¹ * (w x✝ * (u x✝¹ * u x✝)) -/ ring
  have qs : ∀ {J : Type} (t : Finset J) (F : J → I → I → ℝ), qq s w (fun a b => ∑ j ∈ t, F j a b) = ∑ j ∈ t, qq s w (F j) := fun t F => by simp only [qq,mul_sum,sum_comm (s := t)]
  have S : ∀ a b r, HI (fun x => vl (ph (o a r)) x*vl (ph (o b r)) x) (uS (o a r) (o b r)) := fun a b r => ⟨(vv _ _).int,(uS_ _ _).symm⟩
  have pm : ∀ i (u v : Fin 5 → ℝ), px i i (fun r => u r*v r) = px i i u*px i i v := fun i u v => by simp only [px,← prod_mul_distrib]; congr! 1; /-> i : Fin 5;  u v : Fin 5 → ℝ;  x✝ : Fin 5;  a✝ : x✝ ∈ univ  ⊢ (if x✝ = i ∨ x✝ = i then 1 else u x✝ * v x✝) = (if x✝ = i ∨ x✝ = i then 1 else u x✝) * if x✝ = i ∨ x✝ = i then 1 else v x✝ -/ split_ifs <;> simp
  have n := (Q fun a b => HI.pi (S a b)).eq (g := fun x => f x*f x) (w := (qq s w fun a b => m1 uS (o a) (o b))/5) (fun x => by simp only [f,mu,TT,prod_mul_distrib]) (by
    --> ⊢ (qq s w fun a b => m1 uS (o a) (o b)) / 5 = qq s w fun a b => ∏ i, uS (o a i) (o b i)
    have := fun a b i => (px1' i fun r => uS (o a r) (o b r)).symm
    --> this : ∀ (a b : I) (i : Fin 5), (uS (o a i) (o b i) * px i i fun r => uS (o a r) (o b r)) = ∏ r, uS (o a r) (o b r)
    simp only [m1,this,qs]; /-> ⊢ (∑ j, qq s w fun a b => ∏ r, uS (o a r) (o b r)) / 5 = qq s w fun a b => ∏ r, uS (o a r) (o b r) -/ simp)
  --> n : HI (fun x => f x * f x) ((qq s w fun a b => m1 uS (o a) (o b)) / 5)
  have a := fun i => (Q fun a b => HI.p1 (S a b) (hB_hi L (ph (o a i)) (ph (o b i))) i).eq (g := h1 L i f) (fun x => by
    --> i : Fin 5;  x : Cf 5
    --> ⊢ h1 L i f x = qq s w fun a b => (1 / 2 * ∑ k, (dv k) (ph (o a i)) (x i) * (dv k) (ph (o b i)) (x i) - vl (ph (o a i)) (x i) * vl (ph (o b i)) (x i) * Ue L (x i)) * px i i fun r => vl (ph (o a r)) (x r) * vl (ph (o b r)) (x r)
    simp only [h1,d]; simp only [f,mu,Fin.sum_univ_three]
    simp only [qq,mul_sum,sum_mul,← sum_add_distrib,← sum_sub_distrib,pm,TT,TD,px1' i]; congr! 2; ring) rfl
  --> a : ∀ (i : Fin 5), HI (h1 L i f) (qq s w fun a b => ((hB L) (ph (o a i))) (ph (o b i)) * px i i fun i => uS (o a i) (o b i))
  have b := fun (i : Fin 5) (j : Iio i) => (Q fun a b => HI.p2 (S a b) (mem_Iio.1 j.2).ne' (CH_hi hp 0 hn CU _ _ _ _)).eq (g := fun x => f x*f x*‖x i-x j‖⁻¹) (fun x => by
    --> i : Fin 5;  j : ↥(Iio i);  x : Cf 5
    --> ⊢ f x * f x * ‖x i - x ↑j‖⁻¹ = qq s w fun a b => (∏ r, vl (ph (o a r)) (x r) * vl (ph (o b r)) (x r)) * ‖x i - x ↑j‖⁻¹
    simp only [f,mu,TT,prod_mul_distrib,qq,sum_mul s _ _⁻¹,mul_assoc (w _)]) rfl
  --> b : ∀ (i : Fin 5) (j : ↥(Iio i)), HI (fun x => f x * f x * ‖x i - x ↑j‖⁻¹) (qq s w fun a b => CH 0 NU CU (o a i) (o b i) (o a ↑j) (o b ↑j) * px i ↑j fun i => uS (o a i) (o b i))
  have E := ((HI.sum univ a).add (.sum univ fun i => .sum univ (b i))).add (n.cm (nuclearRepulsion L))
  --> E : HI (fun x => ∑ i, h1 L i f x + ∑ i, ∑ i_1, f x * f x * ‖x i - x ↑i_1‖⁻¹ + nuclearRepulsion L * (f x * f x)) (((∑ i, qq s w fun a b => ((hB L) (ph (o a i))) (ph (o b i)) * px i i fun i => uS (o a i) (o b i)) + ∑ i, ∑ i_1, qq s w fun a b => CH 0 NU CU (o a i) (o b i) (o a ↑i_1) (o b ↑i_1) * px i ↑i_1 fun i => uS (o a i) (o b i)) + nuclearRepulsion L * ((qq s w fun a b => m1 uS (o a) (o b)) / 5))
  have := variational (L := L) sm pa n.1 (fun i k => ((Q fun a b => HI.p1 (S a b) (.of (dd k (ph (o a i)) (ph (o b i))).int) i).eq (fun x => by
    --> i : Fin 5;  k : Fin 3;  x : Cf 5
    --> ⊢ pd i k f x * pd i k f x = qq s w fun a b => (dv k) (ph (o a i)) (x i) * (dv k) (ph (o b i)) (x i) * px i i fun r => vl (ph (o a r)) (x r) * vl (ph (o b r)) (x r)
    simp only [d,mu,TD,pm]; congr 1; ext a b; ring) rfl).1) (E.eq (fun x => by simp only [dens,← sum_coe_sort (Iio _)]) rfl) (by rw [N2,n.2]; /-> ⊢ 0 < (qq s w fun a b => m1 uS (o a) (o b)) / 5 -/ linarith)
  --> this : (∃ g, (molecule 5 3 L).IsState g) ∧ (molecule 5 3 L).groundEnergy * N2 f ≤ ((∑ i, qq s w fun a b => ((hB L) (ph (o a i))) (ph (o b i)) * px i i fun i => uS (o a i) (o b i)) + ∑ i, ∑ i_1, qq s w fun a b => CH 0 NU CU (o a i) (o b i) (o a ↑i_1) (o b ↑i_1) * px i ↑i_1 fun i => uS (o a i) (o b i)) + nuclearRepulsion L * ((qq s w fun a b => m1 uS (o a) (o b)) / 5)
  refine ⟨this.1,?_⟩
  --> ⊢ (((molecule 5 3 L).groundEnergy - nuclearRepulsion L) * qq s w fun a b => m1 uS (o a) (o b)) / 5 ≤ (qq s w fun a b => m1 (fun p q => ((hB L) (ph p)) (ph q)) (o a) (o b)) + qq s w fun a b => m2 (o a) (o b)
  have := this.2; rw [N2,n.2] at this
  --> this : (molecule 5 3 L).groundEnergy * … ≤ ((∑ i, qq s w fun a b => ((hB L) (ph (o a i))) (ph (o b i)) * px i i fun i => uS (o a i) (o b i)) + ∑ i, ∑ i_1, qq s w fun a b => CH 0 NU CU (o a i) (o b i) (o a ↑i_1) (o b ↑i_1) * px i ↑i_1 fun i => uS (o a i) (o b i)) + nuclearRepulsion L * ((qq s w fun a b => m1 uS (o a) (o b)) / 5)
  simp only [m1,m2,qs,← sum_coe_sort (Iio _)] at this ⊢; linarith
def Gp : Finset PM := univ.filter fun σ => s0 ∘ σ = s0
def pmu (m : ℕ) : PM := (Equiv.swap 0 1*Equiv.swap 1 2)^(m/4)*Equiv.swap 1 2^(m/2%2)*Equiv.swap 3 4^(m%2)
lemma Gp_sum (F : PM → ℝ) : ∑ σ ∈ Gp, sgn σ*F σ = ∑ m ∈ range 12, sg m*F (pmu m) := by
  rw [show Gp = (range 12).image pmu by decide +kernel,sum_image (show ∀ a ∈ range 12, ∀ b ∈ range 12, pmu a = pmu b → a = b by decide +kernel)]
  --> ⊢ ∑ x ∈ range 12, sgn (pmu x) * F (pmu x) = ∑ m ∈ range 12, sg m * F (pmu m)
  refine sum_congr rfl fun m h => ?_
  --> m : ℕ;  h : m ∈ range 12  ⊢ sgn (pmu m) * F (pmu m) = sg m * F (pmu m)
  have : (Equiv.Perm.sign (pmu m) : ℤ) = if (m/2+m)%2=0 then 1 else -1 := by revert m; /-> ⊢ ∀ m ∈ range 12, ↑(Equiv.Perm.sign (pmu m)) = if (m / 2 + m) % 2 = 0 then 1 else -1 -/ decide +kernel
  simp [sgn,this,sg]
lemma Gp_mul {τ : PM} (h : s0 ∘ τ = s0) (F : PM → ℝ) : ∑ σ ∈ Gp, sgn σ*F σ = sgn τ*∑ σ ∈ Gp, sgn σ*F (σ*τ) := by
  rw [mul_sum]; symm
  --> ⊢ ∑ i ∈ Gp, sgn τ * (sgn i * F (i * τ)) = ∑ σ ∈ Gp, sgn σ * F σ
  refine sum_equiv (Equiv.mulRight τ) (fun σ => ?_) fun σ _ => by simp [sgn_m]; /-> σ : PM;  x✝ : σ ∈ Gp  ⊢ sgn τ * (sgn σ * F (σ * τ)) = sgn σ * sgn τ * F (σ * τ) -/ ring
  --> σ : PM  ⊢ σ ∈ Gp ↔ (Equiv.mulRight τ) σ ∈ Gp
  simp only [Gp,mem_filter,mem_univ,true_and]
  --> ⊢ s0 ∘ ⇑σ = s0 ↔ s0 ∘ ⇑((Equiv.mulRight τ) σ) = s0
  exact (τ.surjective.right_cancellable (g₁ := s0 ∘ σ) (g₂ := s0)).symm.trans (by rw [h]; /-> ⊢ (s0 ∘ ⇑σ) ∘ ⇑τ = s0 ↔ s0 ∘ ⇑((Equiv.mulRight τ) σ) = s0 -/ rfl)
def oc (s k : ℕ) : Oc := fun i => dorb s k i
def red (s : ℕ) (F : Oc → Oc → ℝ) := lc (dK s) (dc s) fun k => lc (dK s) (dc s) fun l => lc 12 sg fun m => F (oc s k) (oc s l ∘ pmu m)
lemma red_ (s) (F : Oc → Oc → ℝ) (h : ∀ o l (σ : PM), F (o ∘ σ) (l ∘ σ) = F o l) :
    qq (range (dK s) ×ˢ Gp) (fun a => dc s a.1*sgn a.2) (fun a b => F (oc s a.1 ∘ a.2) (oc s b.1 ∘ b.2)) = 12*red s F := by
  simp only [qq,sum_product,red]; rw [lc,mul_sum]; refine sum_congr rfl fun k _ => ?_
  --> k : ℕ;  x✝ : k ∈ range (dK s)
  --> ⊢ ∑ x ∈ Gp, dc s k * sgn x * ∑ x_1 ∈ range (dK s), ∑ x_2 ∈ Gp, dc s x_1 * sgn x_2 * F (oc s k ∘ ⇑x) (oc s x_1 ∘ ⇑x_2) = 12 * (dc s k * lc (dK s) (dc s) fun l => lc 12 sg fun m => F (oc s k) (oc s l ∘ ⇑(pmu m)))
  rw [show (12:ℝ) = Gp.card by exact_mod_cast (by decide +kernel : 12 = Gp.card),← nsmul_eq_mul,← sum_const]; refine sum_congr rfl fun τ t => ?_
  --> τ : PM;  t : τ ∈ Gp
  --> ⊢ dc s k * sgn τ * ∑ x ∈ range (dK s), ∑ x_1 ∈ Gp, dc s x * sgn x_1 * F (oc s k ∘ ⇑τ) (oc s x ∘ ⇑x_1) = dc s k * …
  rw [mul_assoc,mul_sum,lc]; congr! 2 with l
  --> l : ℕ;  a✝ : l ∈ range (dK s)
  --> ⊢ sgn τ * ∑ x ∈ Gp, dc s l * sgn x * F (oc s k ∘ ⇑τ) (oc s l ∘ ⇑x) = dc s l * …
  simp only [mul_assoc,← mul_sum]
  --> ⊢ sgn τ * (dc s l * ∑ i ∈ Gp, sgn i * F (oc s k ∘ ⇑τ) (oc s l ∘ ⇑i)) = …
  rw [Gp_mul (mem_filter.1 t).2]; simp only [Equiv.Perm.coe_mul,← Function.comp_assoc,h]
  --> ⊢ sgn τ * (dc s l * (sgn τ * ∑ x ∈ Gp, sgn x * F (oc s k) (oc s l ∘ ⇑x))) = …
  rw [Gp_sum,mul_left_comm,← mul_assoc (sgn τ),← sq,sgn_2,one_mul,lc]
lemma m1p (h o l) (σ : PM) : m1 h (o ∘ σ) (l ∘ σ) = m1 h o l := by symm; rw [m1,← Equiv.sum_comp σ]; simp only [pxp]; /-> ⊢ (∑ x, h (o (σ x)) (l (σ x)) * px x x fun r => uS (o (σ r)) (l (σ r))) = m1 h (o ∘ ⇑σ) (l ∘ ⇑σ) -/ rfl
lemma m2p (o l) (σ : PM) : m2 (o ∘ σ) (l ∘ σ) = m2 o l := by
  have : ∀ o l, m2 o l = 1/2*∑ i, ∑ j, if i=j then 0 else CH 0 NU CU (o i) (l i) (o j) (l j)*px i j fun r => uS (o r) (l r) := fun o l => by
    --> o l : Oc
    --> ⊢ m2 o l = 1 / 2 * ∑ i, ∑ j, if i = j then 0 else CH 0 NU CU (o i) (l i) (o j) (l j) * px i j fun r => uS (o r) (l r)
    rw [← sIio _ (fun i j => by rw [CH3]; simp only [px,or_comm,eq_comm]) (by simp)]
    --> ⊢ m2 o l = ∑ i, ∑ j < i, …
    exact sum_congr rfl fun i _ => sum_congr rfl fun j h => (if_neg (mem_Iio.1 h).ne').symm
  rw [this,this]; congr 1
  --> ⊢ (∑ i, ∑ j, if i = j then 0 else CH 0 NU CU ((o ∘ ⇑σ) i) ((l ∘ ⇑σ) i) ((o ∘ ⇑σ) j) ((l ∘ ⇑σ) j) * px i j fun r => uS ((o ∘ ⇑σ) r) ((l ∘ ⇑σ) r)) = ∑ i, ∑ j, if i = j then 0 else CH 0 NU CU (o i) (l i) (o j) (l j) * px i j fun r => uS (o r) (l r)
  exact Fintype.sum_equiv σ _ _ fun i => Fintype.sum_equiv σ _ _ fun j => by simp [pxp]
lemma F0_anti {x y} (h : x ≤ y) : F0 y ≤ F0 x := intervalIntegral.integral_mono_on zero_le_one (Continuous.intervalIntegrable (by fun_prop) _ _) (Continuous.intervalIntegrable (by fun_prop) _ _) fun t _ => by gcongr
lemma att_ (s a b) {lo hi t} (p : lo ≤ t) (q : t ≤ hi) : att s lo hi a b ≤ ra s a b*bU !₂[0,0,t] (gg (NB+a)) (gg (NB+b)) := by
  have e : 0 < al (NB+a)+al (NB+b) := add_pos (al0 _) (al0 _)
  have S : 0 ≤ mS (NB+a) (NB+b) := by unfold mS vo cpi; /-> ⊢ 0 ≤ rexp (-mu (NB + a) (NB + b) * d2 (NB + a) (NB + b)) * (π / (al (NB + a) + al (NB + b)) * √(π / (al (NB + a) + al (NB + b)))) -/ positivity
  have m : ∀ x y u v : ℝ, |u| ≤ |v| → kn 0 (al (NB+a)+al (NB+b)) (sq3 x y v) ≤ kn 0 (al (NB+a)+al (NB+b)) (sq3 x y u) := fun x y u v h => by
    --> x y u v : ℝ;  h : |u| ≤ |v|
    --> ⊢ kn 0 (al (NB + a) + al (NB + b)) (sq3 x y v) ≤ kn 0 (al (NB + a) + al (NB + b)) (sq3 x y u)
    simp only [kn_,kk,if_true,kU]; gcongr; apply F0_anti; gcongr; unfold sq3; /-> ⊢ x * x + y * y + u * u ≤ x * x + y * y + v * v -/ linarith [sq_le_sq.2 h]
  rw [ggU',show (rr (cm (NB+a) (NB+b)) !₂[0,0,t])^2 = sq3 (uc a b 0) (uc a b 1) (t-uc a b 2) by simp [rr_,sq3,cm,uc]]
  --> ⊢ att s lo hi a b ≤ ra s a b * (mS (NB + a) (NB + b) * kn 0 (al (NB + a) + al (NB + b)) (sq3 (uc a b 0) (uc a b 1) (t - uc a b 2)))
  simp only [att,uA,if_true,mul_assoc]; split_ifs with h
  --> h : ra s a b < 0
  --> ⊢ ra s a b * (mS (NB + a) (NB + b) * kn 0 (al (NB + a) + al (NB + b)) (sq3 (uc a b 0) (uc a b 1) (max (max (lo - uc a b 2) (uc a b 2 - hi)) 0))) ≤ …
  · exact mul_le_mul_of_nonpos_left (mul_le_mul_of_nonneg_left (m _ _ _ _ (by grind)) S) h.le
  --> h : ¬ra s a b < 0
  --> ⊢ ra s a b * (mS (NB + a) (NB + b) * kn 0 (al (NB + a) + al (NB + b)) (sq3 (uc a b 0) (uc a b 1) (max (hi - uc a b 2) (uc a b 2 - lo)))) ≤ …
  · exact mul_le_mul_of_nonneg_left (mul_le_mul_of_nonneg_left (m _ _ _ _ (by grind)) S) (not_lt.1 h)
lemma upper (H : Facts) {t : ℝ} (ht : t ∈ Set.Icc 2.8 4.8) : (∃ g, (molecule 5 3 (LL t)).IsState g) ∧ curve t ≤ UPPER := by
  obtain ⟨⟨n1,-,n2⟩,hp,hm,ho,h2,⟨t0,t1⟩,hc,-⟩ := H
  --> n1 : NU ≤ NP;  n2 : nu ≤ NP;  hp : ∀ a < NP, ∀ b < NP, pa (tri a b) = max a b ∧ pb (tri a b) = min a b
  --> hm : ∀ m < 12, ∀ i < 5, pm m i = if i < 3 then if m / 2 % 2 = 0 then (m / 4 + i) % 3 else (m / 4 + 3 - i) % 3 else 3 + (i + m + 1) % 2
  --> ho : ∀ s < ns, ∀ k < dK s, ∀ i < 5, dorb s k i < nu;  h2 : two = 1;  t0 : tg 0 ≤ 2.8
  --> t1 : 4.8 ≤ tg (nt + 1)
  --> hc : ∀ k < nt + 1, st k < ns ∧ 0 < tg k ∧ 0 < e1 (st k) 0 ∧ cell (st k) (tg k) (tg (k + 1)) ≤ 0
  obtain ⟨k,hk,lo,hi⟩ : ∃ k < nt+1, tg k ≤ t ∧ t ≤ tg (k+1) := by
    have h := ht.2.trans t1; generalize nt = n at h ⊢
    --> n : ℕ;  h : t ≤ tg (n + 1)  ⊢ ∃ k < n + 1, tg k ≤ t ∧ t ≤ tg (k + 1)
    induction n with
    --> h : t ≤ tg (0 + 1)  ⊢ ∃ k < 0 + 1, tg k ≤ t ∧ t ≤ tg (k + 1)
    | zero => exact ⟨0,by simp,t0.trans ht.1,h⟩
    | succ n ih =>
      --> ih : t ≤ tg (n + 1) → ∃ k < n + 1, tg k ≤ t ∧ t ≤ tg (k + 1);  h : t ≤ tg (n + 1 + 1)
      --> ⊢ ∃ k < n + 1 + 1, tg k ≤ t ∧ t ≤ tg (k + 1)
      rcases le_total t (tg (n+1)) with l|l
      --> l : t ≤ tg (n + 1)
      · obtain ⟨k,a,b⟩ := ih l; /-> k : ℕ;  a : k < n + 1;  b : tg k ≤ t ∧ t ≤ tg (k + 1) -/ exact ⟨k,by omega,b⟩
      --> l : tg (n + 1) ≤ t
      · exact ⟨n+1,by simp,l,h⟩
  obtain ⟨hs',tp,np,hc⟩ := hc k hk
  --> hs' : st k < ns;  tp : 0 < tg k;  np : 0 < e1 (st k) 0;  hc : cell (st k) (tg k) (tg (k + 1)) ≤ 0
  generalize st k = s at *; have ho := ho s hs'
  --> s : ℕ;  hs' : s < ns;  np : 0 < e1 s 0;  hc : cell s (tg k) (tg (k + 1)) ≤ 0
  --> ho : ∀ k < dK s, ∀ i < 5, dorb s k i < nu
  have hm : ∀ m < 12, ∀ i : Fin 5, pm m i = pmu m i := fun m h i => by rw [hm m h i i.2]; revert m i; /-> ⊢ ∀ m < 12, ∀ (i : Fin 5), (if ↑i < 3 then if m / 2 % 2 = 0 then (m / 4 + ↑i) % 3 else (m / 4 + 3 - ↑i) % 3 else 3 + (↑i + m + 1) % 2) = ↑((pmu m) i) -/ decide +kernel
  have co : ∀ m < 12, ∀ k l (i j : Fin 5), cof s k l m i j = px i j fun r => uS (oc s k r) ((oc s l ∘ pmu m) r) := fun m h k l i j => by
    --> hk : k✝ < nt + 1;  lo : tg k✝ ≤ t;  hi : t ≤ tg (k✝ + 1);  tp : 0 < tg k✝
    --> hc : cell s (tg k✝) (tg (k✝ + 1)) ≤ 0;  m : ℕ;  h : m < 12;  l : ℕ;  i j : Fin 5
    --> ⊢ cof s k l m ↑i ↑j = px i j fun r => uS (oc s k r) ((oc s l ∘ ⇑(pmu m)) r)
    simp only [cof,prod_range,hm m h,Fin.val_inj]; /-> ⊢ (∏ x, if x = i ∨ x = j then 1 else uS (dorb s k ↑x) (dorb s l ↑((pmu m) x))) = … -/ rfl
  have R : ∀ h : R2, red s (m1 h) = S2 nu fun p q => rho s q p*h p q := fun h => by
    --> h : R2  ⊢ red s (m1 h) = S2 nu fun p q => rho s q p * h p q
    have r : ∀ k (i : Fin 5) q, r1 s k i q = ∑ l ∈ range (dK s), ∑ m ∈ range 12, if dorb s l (pm m i) = q then dc s l*sg m*cof s k l m i i else 0 := fun k i q => sum_congr rfl fun l _ => by
      --> hk : k✝ < nt + 1;  lo : tg k✝ ≤ t;  hi : t ≤ tg (k✝ + 1);  tp : 0 < tg k✝
      --> hc : cell s (tg k✝) (tg (k✝ + 1)) ≤ 0;  i : Fin 5;  q l : ℕ;  x✝ : l ∈ range (dK s)
      --> ⊢ (if hs s l q = 0 then 0 else ∑ m ∈ range 12, if dorb s l (pm m ↑i) = q then dc s l * sg m * cof s k l m ↑i ↑i else 0) = ∑ m ∈ range 12, if dorb s l (pm m ↑i) = q then dc s l * sg m * cof s k l m ↑i ↑i else 0
      split_ifs with z; swap; /-> z : ¬hs s l q = 0  ⊢ (∑ m ∈ range 12, …) = … -/ rfl
      --> z : hs s l q = 0
      --> ⊢ 0 = ∑ m ∈ range 12, if dorb s l (pm m ↑i) = q then dc s l * sg m * cof s k l m ↑i ↑i else 0
      simp [hs,has] at z
      --> z : ∀ ⦃x : ℕ⦄, x < 5 → ¬dorb s l x = q
      exact (sum_eq_zero fun m a => if_neg (by rw [hm m (mem_range.1 a)]; exact z (Fin.is_lt _))).symm
    simp only [rho,sum_mul,← S2_sum]; rw [red,lc]; refine sum_congr rfl fun k hk => ?_
    --> hk✝ : k✝ < nt + 1;  lo : tg k✝ ≤ t;  hi : t ≤ tg (k✝ + 1);  tp : 0 < tg k✝
    --> hc : cell s (tg k✝) (tg (k✝ + 1)) ≤ 0;  hk : k ∈ range (dK s)
    --> ⊢ (dc s k * lc (dK s) (dc s) fun l => lc 12 sg fun m => m1 h (oc s k) (oc s l ∘ ⇑(pmu m))) = ∑ i ∈ range 5, S2 nu fun a b => (if dorb s k i = a then dc s k * r1 s k i b else 0) * h a b
    simp only [lc,m1,mul_sum,← sum_comm (s := (univ : Finset (Fin 5))),sum_range (n := 5)]; refine sum_congr rfl fun i _ => ?_
    --> i : Fin 5;  x✝ : i ∈ univ
    --> ⊢ ∑ x ∈ range (dK s), ∑ i_1 ∈ range 12, dc s k * (dc s x * (sg i_1 * (h (oc s k i) ((oc s x ∘ ⇑(pmu i_1)) i) * px i i fun r => uS (oc s k r) ((oc s x ∘ ⇑(pmu i_1)) r)))) = S2 nu fun a b => (if dorb s k ↑i = a then dc s k * r1 s k (↑i) b else 0) * h a b
    simp only [S2,ite_mul,zero_mul,sum_ite_irrel,sum_const_zero,sum_ite_eq,mem_range,ho k (mem_range.1 hk) i i.2,if_true,r,mul_sum,sum_mul,sum_comm (s := range nu)]
    --> ⊢ … = ∑ x ∈ range (dK s), ∑ y ∈ range 12, ∑ x_1 ∈ range nu, (dc s k * if dorb s x (pm y ↑i) = x_1 then dc s x * sg y * cof s k x y ↑i ↑i else 0) * h (dorb s k ↑i) x_1
    refine sum_congr rfl fun l hl => sum_congr rfl fun m h => ?_
    --> l : ℕ;  hl : l ∈ range (dK s);  m : ℕ;  h : m ∈ range 12
    --> ⊢ dc s k * (dc s l * (sg m * (h✝ (oc s k i) ((oc s l ∘ ⇑(pmu m)) i) * px i i fun r => uS (oc s k r) ((oc s l ∘ ⇑(pmu m)) r)))) = ∑ x ∈ range nu, (dc s k * if dorb s l (pm m ↑i) = x then dc s l * sg m * cof s k l m ↑i ↑i else 0) * h✝ (dorb s k ↑i) x
    rw [mem_range] at h hl
    --> hl : l < dK s;  h : m < 12
    simp [hm m h,co m h,ho l hl,oc]; /-> ⊢ dc s k * (dc s l * (sg m * (h✝ (dorb s k ↑i) (dorb s l ↑((pmu m) i)) * px i i fun r => uS (dorb s k ↑r) (dorb s l ↑((pmu m) r))))) = dc s k * (dc s l * sg m * px i i fun r => uS (dorb s k ↑r) (dorb s l ↑((pmu m) r))) * h✝ (dorb s k ↑i) (dorb s l ↑((pmu m) i)) -/ ring
  have RB : ∀ B : BF, red s (m1 fun p q => B (ph p) (ph q)) = S2 NU fun a b => ra s a b*B (gg (NB+a)) (gg (NB+b)) := fun B => by
    --> B : BF
    --> ⊢ red s (m1 fun p q => (B (ph p)) (ph q)) = S2 NU fun a b => ra s a b * (B (gg (NB + a))) (gg (NB + b))
    simp only [R,ph,cmb_b]; /-> ⊢ (S2 nu fun p q => rho s q p * lc NU (CU p) fun a => lc NU (CU q) fun b => (B (pg 0 a)) (pg 0 b)) = … -/ exact S2_tr _ _ _ _ _
  have RS : red s (m1 uS) = e1 s 0 := by rw [funext₂ uS_,RB]; simp only [ggS]; /-> ⊢ (S2 NU fun a b => ra s a b * mS (NB + a) (NB + b)) = e1 s 0 -/ rfl
  have RE : red s m2 ≤ e2 s := by
    unfold two at h2; extract_lets u0 u1 u2 u3 u4 ue ut at h2
    --> u0 : ℕ → ℕ → ℝ;  u1 : ℕ → ℕ → ℕ → ℝ;  u2 : ℕ → ℕ → ℝ;  u3 : ℕ → ℕ → ℕ → ℝ;  u4 ue ut : ℕ → ℕ → ℝ
    --> h2 : (if ∀ s < ns, ∑ k ∈ range (dK s), ut s k ≤ e2 s then 1 else 0) = 1
    have c4 : ∀ p < nu, ∀ q < nu, ∀ r < nu, ∀ t < nu, u4 (tri p q) (tri r t) = CH 0 NU CU p q r t := fun p a q b r c t d => by
      --> ht : t✝ ∈ Set.Icc 2.8 4.8;  lo : tg k ≤ t✝;  hi : t✝ ≤ tg (k + 1);  p : ℕ;  a : p < nu;  q : ℕ
      --> b : q < nu;  r : ℕ;  c : r < nu;  t : ℕ;  d : t < nu  ⊢ u4 (tri p q) (tri r t) = CH 0 NU CU p q r t
      trans CH 0 NU CU (pa (tri p q)) (pb (tri p q)) (pa (tri r t)) (pb (tri r t))
      --> ⊢ u4 (tri p q) (tri r t) = CH 0 NU CU (pa (tri p q)) (pb (tri p q)) (pa (tri r t)) (pb (tri r t))
      · exact lc_cg fun _ d => lc_cg fun _ c => lc_cg fun _ b => lc_cg fun _ a => (fo_ 0 a b c d).trans (if_pos (.inl rfl))
      --> ⊢ CH 0 NU CU (pa (tri p q)) (pb (tri p q)) (pa (tri r t)) (pb (tri r t)) = CH 0 NU CU p q r t
      simp only [hp p (by omega) q (by omega),hp r (by omega) t (by omega)]
      --> ⊢ CH 0 NU CU (max p q) (min p q) (max r t) (min r t) = CH 0 NU CU p q r t
      rcases le_total p q with l|l <;> rcases le_total r t with m|m <;> simp [l,m,CH1 _ _ _ q p,CH2 _ _ _ _ _ t r]
    split_ifs at h2 with h
    --> h : ∀ s < ns, ∑ k ∈ range (dK s), ut s k ≤ e2 s;  h2 : 1 = 1
    refine le_trans (le_of_eq ?_) (h s hs')
    --> ⊢ red s m2 = ∑ k ∈ range (dK s), ut s k
    rw [red,lc]; refine sum_congr rfl fun k hk => ?_
    --> hk✝ : k✝ < nt + 1;  lo : tg k✝ ≤ t;  hi : t ≤ tg (k✝ + 1);  tp : 0 < tg k✝
    --> hc : cell s (tg k✝) (tg (k✝ + 1)) ≤ 0;  hk : k ∈ range (dK s)
    --> ⊢ (dc s k * lc (dK s) (dc s) fun l => lc 12 sg fun m => m2 (oc s k) (oc s l ∘ ⇑(pmu m))) = ut s k
    rw [mem_range] at hk
    --> hk : k < dK s
    simp only [ut,if_pos hk,ue]; congr 1
    --> ⊢ (lc (dK s) (dc s) …) = ∑ l ∈ range (dK s), dc s l * ∑ m ∈ range 12, sg m * ∑ i ∈ range 5, ∑ j ∈ range i, u4 (tri (dorb s k i) (dorb s l (pm m i))) (tri (dorb s k j) (dorb s l (pm m j))) * cof s k l m i j
    refine lc_cg fun l hl => lc_cg fun m h => ?_
    --> l : ℕ;  hl : l < dK s;  m : ℕ;  h : m < 12  ⊢ m2 (oc s k) (oc s l ∘ ⇑(pmu m)) = …
    rw [sum_range,m2]; refine sum_congr rfl fun i _ => ?_
    --> i : Fin 5;  x✝ : i ∈ univ
    --> ⊢ (∑ j < i, CH 0 NU CU (oc s k i) ((oc s l ∘ ⇑(pmu m)) i) (oc s k j) ((oc s l ∘ ⇑(pmu m)) j) * px i j fun r => uS (oc s k r) ((oc s l ∘ ⇑(pmu m)) r)) = ∑ j ∈ range ↑i, u4 (tri (dorb s k ↑i) (dorb s l (pm m ↑i))) … * cof s k l m (↑i) j
    rw [← Nat.Iio_eq_range,← Fin.map_valEmbedding_Iio,sum_map]; refine sum_congr rfl fun j _ => ?_
    --> j : Fin 5;  x✝ : j ∈ Iio i
    --> ⊢ (… * …) = u4 … (tri (dorb s k (Fin.valEmbedding j)) (dorb s l (pm m (Fin.valEmbedding j)))) * cof s k l m (↑i) (Fin.valEmbedding j)
    simp only [Fin.valEmbedding_apply,hm m h,co m h]
    --> ⊢ … = u4 (tri (dorb s k ↑i) (dorb s l ↑((pmu m) i))) (tri (dorb s k ↑j) (dorb s l ↑((pmu m) j))) * px i j fun r => uS (oc s k r) ((oc s l ∘ ⇑(pmu m)) r)
    rw [c4 _ (ho k hk _ i.2) _ (ho l hl _ (Fin.is_lt _)) _ (ho k hk _ j.2) _ (ho l hl _ (Fin.is_lt _))]; /-> ⊢ … = CH 0 NU CU (dorb s k ↑i) (dorb s l ↑((pmu m) i)) (dorb s k ↑j) (dorb s l ↑((pmu m) j)) * … -/ rfl
  have E := expand hp n1 (range (dK s) ×ˢ Gp) (fun a => dc s a.1*sgn a.2) (fun a => oc s a.1 ∘ a.2) (LL t) (fun i j n e x => by
    --> i j : Fin 5;  n : i ≠ j;  e : ↑i < 3 ↔ ↑j < 3;  x : Fin 5 → Space
    --> ⊢ (fun x => ∑ a ∈ range (dK s) ×ˢ Gp, dc s a.1 * sgn a.2 * TT (oc s a.1 ∘ ⇑a.2) x) (x ∘ ⇑(Equiv.swap i j)) = -(fun x => ∑ a ∈ range (dK s) ×ˢ Gp, dc s a.1 * sgn a.2 * TT (oc s a.1 ∘ ⇑a.2) x) x
    have : s0 ∘ Equiv.swap i j = s0 := by ext r; simp only [Function.comp,s0,Equiv.swap_apply_def]; /-> r : Fin 5  ⊢ decide (↑(if r = i then j else if r = j then i else r) < 3) = decide (↑r < 3) -/ split_ifs <;> simp_all only
    simp only [sum_product,mul_assoc,← mul_sum]; rw [← sum_neg_distrib]; refine sum_congr rfl fun k _ => ?_
    --> hk : k✝ < nt + 1;  lo : tg k✝ ≤ t;  hi : t ≤ tg (k✝ + 1);  tp : 0 < tg k✝
    --> hc : cell s (tg k✝) (tg (k✝ + 1)) ≤ 0;  x✝ : k ∈ range (dK s)
    --> ⊢ dc s k * ∑ i_1 ∈ Gp, sgn i_1 * TT (oc s k ∘ ⇑i_1) (x ∘ ⇑(Equiv.swap i j)) = -(dc s k * ∑ i ∈ Gp, sgn i * TT (oc s k ∘ ⇑i) x)
    rw [Gp_mul this,sgn_s n,neg_one_mul,mul_neg]; congr! 4 with σ
    --> σ : PM;  a✝ : σ ∈ Gp
    --> ⊢ TT (oc s k ∘ ⇑(σ * Equiv.swap i j)) (x ∘ ⇑(Equiv.swap i j)) = TT (oc s k ∘ ⇑σ) x
    exact Equiv.prod_comp (Equiv.swap i j) fun r => vl (ph (oc s k (σ r))) (x r))
  rw [red_ s _ (m1p _),red_ s _ (m1p _),red_ s _ m2p,RS,RB,rep_ (by linarith)] at E
  --> E : 0 < 12 * e1 s 0 → (∃ g, (molecule 5 3 (LL t)).IsState g) ∧ ((molecule 5 3 (LL t)).groundEnergy - rep t) * (12 * e1 s 0) / 5 ≤ (12 * S2 NU fun a b => ra s a b * ((hB (LL t)) (gg (NB + a))) (gg (NB + b))) + 12 * red s m2
  obtain ⟨ex,E⟩ := E (by linarith)
  --> ex : ∃ g, (molecule 5 3 (LL t)).IsState g
  --> E : ((molecule 5 3 (LL t)).groundEnergy - rep t) * (12 * e1 s 0) / 5 ≤ (12 * S2 NU fun a b => ra s a b * ((hB (LL t)) (gg (NB + a))) (gg (NB + b))) + 12 * red s m2
  refine ⟨ex,?_⟩
  --> ⊢ curve t ≤ UPPER
  have A : S2 NU (fun a b => ra s a b*hB (LL t) (gg (NB+a)) (gg (NB+b))) ≤ e1 s 1-S2 NU (att s (tg k) (tg (k+1))) := by
    simp only [S2,e1,← sum_sub_distrib]; gcongr with a _ b
    --> a : ℕ;  a✝¹ : a ∈ range NU;  b : ℕ;  a✝ : b ∈ range NU
    --> ⊢ ra s a b * ((hB (LL t)) (gg (NB + a))) (gg (NB + b)) ≤ ra s a b * uA 1 a b - att s (tg k) (tg (k + 1)) a b
    simp only [hB_,ggD,ggU,uA,one_ne_zero,if_false]; /-> ⊢ ra s a b * (mD (NB + a) (NB + b) / 2 - 4 * mK 0 0 (NB + a) (NB + b) - 2 * mK 0 1 (NB + a) (NB + b) - ((bU !₂[0, 0, t]) (gg (NB + a))) (gg (NB + b))) ≤ ra s a b * (mD (NB + a) (NB + b) / 2 - 4 * mK 0 0 (NB + a) (NB + b) - 2 * mK 0 1 (NB + a) (NB + b)) - att s (tg k) (tg (k + 1)) a b -/ linarith [att_ s a b lo hi]
  have B : rep t ≤ rep (tg k) := by unfold rep; /-> ⊢ 8 / √(0.467 ^ 2 + 2.743 ^ 2) + 4 / t + 2 / √(0.467 ^ 2 + (2.743 + t) ^ 2) ≤ 8 / √(0.467 ^ 2 + 2.743 ^ 2) + 4 / tg k + 2 / √(0.467 ^ 2 + (2.743 + tg k) ^ 2) -/ gcongr
  unfold cell at hc; unfold S2 at A E
  --> hc : e1 s 1 + e2 s - ∑ a ∈ range NU, ∑ b ∈ range NU, att s (tg k) (tg (k + 1)) a b + (rep (tg k) - UPPER) * e1 s 0 / 5 ≤ 0
  --> E : … ≤ 12 * ∑ p ∈ range NU, ∑ q ∈ range NU, (fun a b => …) p q + 12 * red s m2
  --> A : ∑ p ∈ range NU, ∑ q ∈ range NU, (fun a b => …) p q ≤ e1 s 1 - ∑ p ∈ range NU, ∑ q ∈ range NU, att s (tg k) (tg (k + 1)) p q
  change (curve t-_)*_/5 ≤ _ at E
  --> E : (curve t - rep t) * (12 * e1 s 0) / 5 ≤ …
  apply le_of_mul_le_mul_right _ np; /-> ⊢ curve t * e1 s 0 ≤ UPPER * e1 s 0 -/ linarith [mul_le_mul_of_nonneg_right B np.le]
end Numerics
end
end

section
open MeasureTheory Real Finset
noncomputable section
namespace Numerics
def PO (p : ℕ) := cmb NP (C p) gg
def vX (A i : ℕ) := cmb NB (XX A i) gg
def vO (z j : ℕ) := cmb NB (OV z j) gg
def QF (n : ℕ) (w : ℕ → ℝ) (K : R2) := lc n w fun i => lc n w fun j => K i j
lemma psd_QF {n K} (h : psd n K) (w) : 0 ≤ QF n w K := (h w).trans_eq (by simp only [QF,lc,mul_sum]; congr! 2; /-> a✝¹ : x✝¹ ∈ range n;  a✝ : x✝ ∈ range n  ⊢ w x✝¹ * K x✝¹ x✝ * w x✝ = w x✝¹ * (w x✝ * K x✝¹ x✝) -/ ring)
lemma lc_add (n c) (f g : ℕ → ℝ) : lc n c (fun a => f a+g a) = lc n c f+lc n c g := by simp only [lc,mul_add,sum_add_distrib]
lemma lc_sub (n c) (f g : ℕ → ℝ) : lc n c (fun a => f a-g a) = lc n c f-lc n c g := by simp only [lc,mul_sub,sum_sub_distrib]
lemma lc_mul (n c r) (f : ℕ → ℝ) : lc n c (fun a => r*f a) = r*lc n c f := by simp only [lc,mul_sum,mul_left_comm]
lemma lc_de {n j} (h : j < n) (c) : lc n c (fun a => de a j) = c j := by simp [lc,de,h]
lemma QF_add (n w) (f g : R2) : QF n w (fun a b => f a b+g a b) = QF n w f+QF n w g := by simp only [QF,lc_add]
lemma QF_sub (n w) (f g : R2) : QF n w (fun a b => f a b-g a b) = QF n w f-QF n w g := by simp only [QF,lc_sub]
lemma QF_mul (n w r) (f : R2) : QF n w (fun a b => r*f a b) = r*QF n w f := by simp only [QF,lc_mul]
lemma QF_sum (n w m) (f g : R2) : QF n w (fun a b => ∑ i ∈ range m, f i a*g i b) = ∑ i ∈ range m, lc n w (f i)*lc n w (g i) := by
  simp only [QF,lc,sum_mul]; simp only [mul_sum,sum_comm (s := range m)]; congr! 3; /-> a✝² : x✝² ∈ range n;  a✝¹ : x✝¹ ∈ range n;  a✝ : x✝ ∈ range m  ⊢ w x✝² * (w x✝¹ * (f x✝ x✝² * g x✝ x✝¹)) = w x✝² * f x✝ x✝² * (w x✝¹ * g x✝ x✝¹) -/ ring
lemma lc_lc (n m w) (c : R2) (f) : lc m w (fun j => lc n (c j) f) = lc n (fun a => lc m w fun j => c j a) f := by
  simp only [lc,mul_sum,sum_mul,mul_assoc]; /-> ⊢ ∑ a ∈ range m, ∑ i ∈ range n, w a * (c a i * f i) = ∑ x ∈ range n, ∑ x_1 ∈ range m, w x_1 * (c x_1 x * f x) -/ exact sum_comm
lemma QF_lc (n m w) (c f : R2) : QF m w (fun i j => lc n (c i) fun a => lc n (c j) (f a)) = QF n (fun a => lc m w fun j => c j a) f := by
  simp only [QF,← lc_lc]; /-> ⊢ (lc m w fun i => lc m w fun j => …) = lc m w fun j => lc n (c j) fun i => lc m w fun j => lc n (c j) fun j => f i j -/ exact lc_cg fun i _ => lc_comm _ _ _ _ _
lemma QF_cmb (B : BF) (n w f g) : QF n w (fun i j => B (f i) (g j)) = B (cmb n w f) (cmb n w g) := (cmb_b ..).symm
lemma cmb_cmb (n m w) (c : R2) (g) : cmb m w (fun j => cmb n (c j) g) = cmb n (fun a => lc m w fun j => c j a) g := by
  simp only [cmb,lc,smul_sum,sum_smul,mul_smul]; /-> ⊢ ∑ a ∈ range m, ∑ x ∈ range n, w a • c a x • g x = ∑ x ∈ range n, ∑ x_1 ∈ range m, w x_1 • c x_1 x • g x -/ exact sum_comm
lemma ggQ (A a b) : hq (nuc A) kap (gg a) (gg b) = OM 2 A a b := by simp [hq,OM,ggS,ggD,ggU]
lemma dual (B : BF) (s : ∀ u v, B u v = B v u) {ξ R} (h : ∀ v, 2*bS ξ v ≤ B v v+R) {η} (p : 0 < η) (a u) :
    2*B a u+2*bS ξ u ≤ η*B u u+1/η*(B a a+2*bS a ξ+R) := by
  have := h (η • u-a)
  --> this : 2 * (bS ξ) (η • u - a) ≤ (B (η • u - a)) (η • u - a) + R
  simp [s u a,bSs ξ a] at this; field_simp; /-> this : 2 * (η * (bS ξ) u - (bS a) ξ) ≤ η * (η * (B u) u - (B a) u) - (η * (B a) u - (B a) a) + R  ⊢ 2 * ((B a) u + (bS ξ) u) * η ≤ η ^ 2 * (B u) u + ((B a) a + 2 * (bS a) ξ + R) -/ linarith
lemma onebody (H : Facts) (u) : eps*bS u u+∑ p ∈ range M, ∑ q ∈ range M, K3 p q*(bS (PO p) u*bS (PO q) u) ≤ hB (LL 4.8) u u := by
  obtain ⟨⟨-,nb,-⟩,-,-,-,-,-,-,-,-,-,-,-,-,-,⟨k0,d0,s0,e0⟩,-,hx,hw,-⟩ := H
  --> nb : NP ≤ NB;  k0 : 0 < kap;  d0 : 0 < eD;  s0 : 0 < eS;  e0 : ∀ A < 3, 0 < eta A
  --> hx : ∀ A < 3, psd 55 fun i j => -∑ a ∈ range NB, XX A i a * QX A j a - de i j
  --> hw : psd NW fun i j => -1 * (cost i j + if i < M then if j < M then K3 i j else 0 else 0)
  obtain ⟨w,w1,w2⟩ : ∃ w : ℕ → ℝ, (∀ p < M, w p = bS (PO p) u) ∧ ∀ A, ∀ m < 55, w (M+55*A+m) = hq (nuc A) kap (vX A m) u :=
    ⟨fun j => if j < M then bS (PO j) u else hq (nuc ((j-M)/55)) kap (vX ((j-M)/55) ((j-M)%55)) u,fun p h => if_pos h,fun A m h => by
      --> A m : ℕ;  h : m < 55
      --> ⊢ (fun j => if j < M then (bS (PO j)) u else ((hq (nuc ((j - M) / 55)) kap) (vX ((j - M) / 55) ((j - M) % 55))) u) (M + 55 * A + m) = ((hq (nuc A) kap) (vX A m)) u
      dsimp only; /-> ⊢ (if M + 55 * A + m < M then (bS (PO (M + 55 * A + m))) u else ((hq (nuc ((M + 55 * A + m - M) / 55)) kap) (vX ((M + 55 * A + m - M) / 55) ((M + 55 * A + m - M) % 55))) u) = ((hq (nuc A) kap) (vX A m)) u -/ rw [if_neg (by omega),show (M+55*A+m-M)/55 = A by omega,show (M+55*A+m-M)%55 = m by omega]⟩
  let V z := cmb NW w (vO z)
  have Q : ∀ (B : BF) v r z, (∀ j a, AP r j a = lc NB (OV z j) fun b => B (gg a) (gg b)) → QF NW w (qf v r) = B (V v) (V z) := fun B v r z h => by
    --> B : BF;  v r z : ℕ;  h : ∀ (j a : ℕ), AP r j a = lc NB (OV z j) fun b => (B (gg a)) (gg b)
    --> ⊢ QF NW w (qf v r) = (B (V v)) (V z)
    rw [← QF_cmb]; congr 1; ext i j; simp only [vO,cmb_b,← h]; /-> i j : ℕ  ⊢ qf v r i j = lc NB (OV v i) fun a => AP r j a -/ rfl
  have VL : ∀ (B : BF) z, B (V z) u = lc NB (fun a => lc NW w fun j => OV z j a) fun a => B (gg a) u := fun B z => by
    --> B : BF;  z : ℕ  ⊢ (B (V z)) u = lc NB (fun a => lc NW w fun j => OV z j a) fun a => (B (gg a)) u
    rw [← cmb_l,← cmb_cmb]; /-> ⊢ (B (V z)) u = (B (cmb NW w fun j => cmb NB (OV z j) gg)) u -/ rfl
  have lin : ∀ (B : BF) z, B (V z) u = lc NW w fun j => lc NB (OV z j) fun a => B (gg a) u := fun B z => by simp only [V,vO,cmb_l]
  have cA : ∀ A < 3, 2*(1/(12*kap)*bD (V A) u+kap/12*bS (V A) u)+2*bS (V (3+A)) u ≤ cc A*hq (nuc A) kap u u+eta A*bU (nuc A) u u+QF NW w (coA A) := fun A h => by
    --> A : ℕ;  h : A < 3
    --> ⊢ 2 * (1 / (12 * kap) * (bD (V A)) u + kap / 12 * (bS (V A)) u) + 2 * (bS (V (3 + A))) u ≤ cc A * ((hq (nuc A) kap) u) u + eta A * ((bU (nuc A)) u) u + QF NW w (coA A)
    have c0 : 0 < cc A := by have := e0 A h; unfold cc; /-> this : 0 < eta A  ⊢ 0 < (if A = 0 then 4 else if A = 1 then 2 else 1) + eta A -/ split_ifs <;> linarith
    have o7 : OV (7+A) = ch A := by ext j a; /-> j a : ℕ  ⊢ OV (7 + A) j a = ch A j a -/ interval_cases A <;> rfl
    have L := lehmann (nuc A) k0 (vX A) (fun v => by
      --> v : ℕ → ℝ
      --> ⊢ ((hq (nuc A) kap) (∑ i ∈ range 55, v i • vX A i)) (∑ i ∈ range 55, v i • vX A i) ≤ -∑ i ∈ range 55, v i ^ 2
      have := psd_QF (hx A h) v
      --> this : 0 ≤ QF 55 v fun i j => -∑ a ∈ range NB, XX A i a * QX A j a - de i j
      have e : QF 55 v de = ∑ i ∈ range 55, v i^2 := by rw [QF,lc]; /-> ⊢ (∑ a ∈ range 55, v a * lc 55 v fun j => de a j) = ∑ i ∈ range 55, v i ^ 2 -/ exact sum_congr rfl fun i h => by simp [lc,de,mem_range.1 h,sq]
      rw [QF_sub,e] at this; rw [← cmb,← QF_cmb]
      --> this : 0 ≤ (QF 55 v fun i j => -∑ a ∈ range NB, XX A i a * QX A j a) - ∑ i ∈ range 55, v i ^ 2
      --> ⊢ (QF 55 v fun i j => ((hq (nuc A) kap) (vX A i)) (vX A j)) ≤ -∑ i ∈ range 55, v i ^ 2
      simp only [vX,cmb_b,ggQ]; simp only [QF,lc,mul_neg,sum_neg_distrib,QX] at this ⊢; linarith) (u-V (7+A))
    --> L : 0 ≤ ((hq (nuc A) kap) (u - V (7 + A))) (u - V (7 + A)) + ∑ i ∈ range 55, ((hq (nuc A) kap) (vX A i)) (u - V (7 + A)) ^ 2
    have D := dual (bU (nuc A)) (bUs _) (bRU (nuc A) (V (3+A))) (e0 A h) (V A) u
    --> D : 2 * ((bU (nuc A)) (V A)) u + 2 * (bS (V (3 + A))) u ≤ eta A * ((bU (nuc A)) u) u + 1 / eta A * (((bU (nuc A)) (V A)) (V A) + 2 * (bS (V A)) (V (3 + A)) + ((bR (nuc A)) (V (3 + A))) (V (3 + A)))
    have wd : ∀ m ∈ range 55, lc NW w (fun j => de j (M+55*A+m)) = hq (nuc A) kap (vX A m) u := fun m k => by
      --> m : ℕ;  k : m ∈ range 55  ⊢ (lc NW w fun j => de j (M + 55 * A + m)) = ((hq (nuc A) kap) (vX A m)) u
      rw [mem_range] at k; /-> k : m < 55 -/ rw [lc_de (by unfold NW; omega),w2 A m k]
    have r : ∑ m ∈ range 55, lc NW w (res A m)*lc NW w (res A m) = ∑ m ∈ range 55, hq (nuc A) kap (vX A m) (u-V (7+A))^2 := sum_congr rfl fun m k => by
      --> m : ℕ;  k : m ∈ range 55
      --> ⊢ lc NW w (res A m) * lc NW w (res A m) = ((hq (nuc A) kap) (vX A m)) (u - V (7 + A)) ^ 2
      rw [← sq]; congr 1; unfold res; rw [lc_sub,wd m k,map_sub,hqs _ _ (V _),cmb_l _ NW]; simp only [vO,vX,cmb_b,ggQ,o7]; /-> ⊢ (((hq (nuc A) kap) (cmb NB (XX A m) gg)) u - lc NW w fun j => ∑ a ∈ range NB, ch A j a * QX A m a) = ((hq (nuc A) kap) (cmb NB (XX A m) gg)) u - lc NW w fun a => lc NB (ch A a) fun a => lc NB (XX A m) fun b => OM 2 A a b -/ rfl
    have l : ∑ m ∈ range 55, lc NW w (dL A m)*lc NW w (fun j => de j (M+55*A+m)) = hq (nuc A) kap (V A) u-cc A*hq (nuc A) kap (V (7+A)) u := by
      refine (lc_cg fun m k => wd m (mem_range.2 k)).trans ?_
      --> ⊢ (lc 55 (fun m => lc NW w (dL A m)) fun m => ((hq (nuc A) kap) (vX A m)) u) = …
      rw [← lc_lc 55 NW w fun j m => dL A m j,lin,lin,← lc_mul,← lc_sub]; refine lc_cg fun j _ => ?_
      --> j : ℕ;  x✝ : j < NW
      --> ⊢ (lc 55 (fun m => dL A m j) …) = (lc NB (OV A j) fun a => ((hq (nuc A) kap) (gg a)) u) - cc A * lc NB (OV (7 + A) j) fun a => ((hq (nuc A) kap) (gg a)) u
      simp only [vX,cmb_l]; rw [lc_lc,o7]; simp only [lc,mul_sum _ _ (cc A),← sum_sub_distrib,ch,OV,if_pos (show A < 7 by omega)]; congr! 1; field_simp; /-> a✝ : x✝ ∈ range NB  ⊢ (∑ x ∈ range 55, dL A x j * XX A x x✝) * ((hq (nuc A) kap) (gg x✝)) u = ((hq (nuc A) kap) (gg x✝)) u * (O A j x✝ - (O A j x✝ - ∑ x ∈ range 55, dL A x j * XX A x x✝)) -/ ring
    unfold coA; simp only [QF_add,QF_mul,QF_sum]
    --> ⊢ … ≤ … + (cc A * (QF NW w (qf (7 + A) (7 + A)) + ∑ i ∈ range 55, lc NW w (res A i) * lc NW w (res A i)) + 1 / eta A * (QF NW w (qf A A) + 2 * QF NW w (qf A (3 + A)) + QF NW w (qf (3 + A) (12 + A))) + 2 * ∑ i ∈ range 55, lc NW w (dL A i) * lc NW w fun b => de b (M + 55 * A + i))
    rw [r,l,Q (hq (nuc A) kap) (7+A) (7+A) (7+A),Q (bU (nuc A)) A A A,Q bS A (3+A) (3+A),Q (bR (nuc A)) (3+A) (12+A) (3+A)]
    --> ⊢ … ≤ … + (cc A * (((hq (nuc A) kap) (V (7 + A))) (V (7 + A)) + ∑ m ∈ range 55, ((hq (nuc A) kap) (vX A m)) (u - V (7 + A)) ^ 2) + 1 / eta A * (((bU (nuc A)) (V A)) (V A) + 2 * (bS (V A)) (V (3 + A)) + ((bR (nuc A)) (V (3 + A))) (V (3 + A))) + 2 * (((hq (nuc A) kap) (V A)) u - cc A * ((hq (nuc A) kap) (V (7 + A))) u))
    · have := mul_nonneg c0.le L
      --> this : 0 ≤ cc A * (((hq (nuc A) kap) (u - V (7 + A))) (u - V (7 + A)) + ∑ i ∈ range 55, ((hq (nuc A) kap) (vX A i)) (u - V (7 + A)) ^ 2)
      have e : hq (nuc A) kap (V A) u = 1/(12*kap)*bD (V A) u+kap/12*bS (V A) u-bU (nuc A) (V A) u := rfl
      simp only [map_sub,LinearMap.sub_apply,hqs _ u (V _)] at this ⊢; /-> this : 0 ≤ cc A * (((hq (nuc A) kap) u) u - ((hq (nuc A) kap) (V (7 + A))) u - (((hq (nuc A) kap) (V (7 + A))) u - ((hq (nuc A) kap) (V (7 + A))) (V (7 + A))) + ∑ x ∈ range 55, (((hq (nuc A) kap) (vX A x)) u - ((hq (nuc A) kap) (vX A x)) (V (7 + A))) ^ 2)  ⊢ … ≤ … + (cc A * (… + ∑ x ∈ range 55, (((hq (nuc A) kap) (vX A x)) u - ((hq (nuc A) kap) (vX A x)) (V (7 + A))) ^ 2) + … + …) -/ linarith
    --> ⊢ ∀ (j a : ℕ), AP (12 + A) j a = lc NB (OV (3 + A) j) fun b => ((bR (nuc A)) (gg a)) (gg b)
    all_goals intro j a; simp only [ggQ,ggU,ggS,ggR]; interval_cases A <;> rfl
  have D := dual bD bDs (ξ := V 6) (R := QF NW w (qf 6 15)) (fun v => by
    --> v : HH  ⊢ 2 * (bS (V 6)) v ≤ (bD v) v + QF NW w (qf 6 15)
    rw [show qf 6 15 = fun i j => lc NB (OV 6 i) fun a => lc NB (OV 6 j) (mG a) from rfl,QF_lc,show V 6 = _ from cmb_cmb _ _ _ _ _]
    --> ⊢ 2 * (bS (cmb NB (fun a => lc NW w fun j => OV 6 j a) gg)) v ≤ (bD v) v + QF NB (fun a => lc NW w fun j => OV 6 j a) mG
    unfold mG; simp only [kn_,d2_]; exact green al al0 cen _ _ _) d0 (V 10) u
  --> D : 2 * (bD (V 10)) u + 2 * (bS (V 6)) u ≤ eD * (bD u) u + 1 / eD * ((bD (V 10)) (V 10) + 2 * (bS (V 10)) (V 6) + QF NW w (qf 6 15))
  have S := dual bS bSs (ξ := 0) (R := 0) (by simpa using bSp) s0 (V 11) u
  --> S : 2 * (bS (V 11)) u + 2 * (bS 0) u ≤ eS * (bS u) u + 1 / eS * ((bS (V 11)) (V 11) + 2 * (bS (V 11)) 0 + 0)
  have b : ∀ B : BF, B (V 10) u = -(1/(12*kap))*(B (V 0) u+B (V 1) u+B (V 2) u) := fun B => by
    --> B : BF  ⊢ (B (V 10)) u = -(1 / (12 * kap)) * ((B (V 0)) u + (B (V 1)) u + (B (V 2)) u)
    simp only [lin,← lc_add,← lc_mul]; refine lc_cg fun j _ => ?_
    --> j : ℕ;  x✝ : j < NW
    --> ⊢ (lc NB (OV 10 j) fun a => (B (gg a)) u) = -(1 / (12 * kap)) * (((lc NB (OV 0 j) fun a => (B (gg a)) u) + lc NB (OV 1 j) fun a => (B (gg a)) u) + lc NB (OV 2 j) fun a => (B (gg a)) u)
    simp only [lc,← sum_add_distrib,mul_sum]; congr! 1; simp [OV,ob]; /-> a✝ : x✝ ∈ range NB  ⊢ kap⁻¹ * 12⁻¹ * (O 0 j x✝ + O 1 j x✝ + O 2 j x✝) * (B (gg x✝)) u = kap⁻¹ * 12⁻¹ * (O 0 j x✝ * (B (gg x✝)) u + O 1 j x✝ * (B (gg x✝)) u + O 2 j x✝ * (B (gg x✝)) u) -/ ring
  have l : ∑ p ∈ range M, lc NW w (dL 3 p)*lc NW w (fun j => de j p) = kap*kap*bS (V 10) u-(bS (V 3) u+bS (V 4) u+bS (V 5) u+bS (V 6) u)-bS (V 11) u := by
    refine (lc_cg fun p k => (lc_de (by unfold NW; omega) w).trans (w1 p k)).trans ?_
    --> ⊢ (lc M (fun p => lc NW w (dL 3 p)) fun p => (bS (PO p)) u) = …
    rw [← lc_lc M NW w fun j m => dL 3 m j]; simp only [lin,← lc_add NW,← lc_mul NW,← lc_sub NW]; refine lc_cg fun j _ => ?_
    --> j : ℕ;  x✝ : j < NW
    --> ⊢ (lc M (fun m => dL 3 m j) fun p => (bS (PO p)) u) = (kap * kap * lc NB (OV 10 j) fun a => (bS (gg a)) u) - ((((lc NB (OV 3 j) fun a => (bS (gg a)) u) + lc NB (OV 4 j) fun a => (bS (gg a)) u) + lc NB (OV 5 j) fun a => (bS (gg a)) u) + lc NB (OV 6 j) fun a => (bS (gg a)) u) - lc NB (OV 11 j) fun a => (bS (gg a)) u
    simp only [PO,cmb_l]; rw [lc_lc,lc,← sum_lt nb]; simp only [lc,mul_sum (range NB),← sum_add_distrib,← sum_sub_distrib]; congr! 1; simp [OV,od]; /-> a✝ : x✝ ∈ range NB  ⊢ (if x✝ < NP then (∑ x ∈ range M, dL 3 x j * C x x✝) * (bS (gg x✝)) u else 0) = kap * kap * (ob j x✝ * (bS (gg x✝)) u) - (O 3 j x✝ * (bS (gg x✝)) u + O 4 j x✝ * (bS (gg x✝)) u + O 5 j x✝ * (bS (gg x✝)) u + O 6 j x✝ * (bS (gg x✝)) u) - (kap * kap * ob j x✝ - (O 3 j x✝ + O 4 j x✝ + O 5 j x✝ + O 6 j x✝) - if x✝ < NP then ∑ p ∈ range M, dL 3 p j * C p x✝ else 0) * (bS (gg x✝)) u -/ split_ifs <;> ring
  have k : QF NW w (fun i j => if i < M then if j < M then K3 i j else 0 else 0) = ∑ p ∈ range M, ∑ q ∈ range M, K3 p q*(bS (PO p) u*bS (PO q) u) := by
    simp only [QF,lc,mul_sum,mul_ite,mul_zero]
    --> ⊢ (∑ x ∈ range NW, ∑ x_1 ∈ range NW, if x < M then if x_1 < M then w x * (w x_1 * K3 x x_1) else 0 else 0) = …
    exact (S2_lt (Nat.le_add_right M 165) _).trans (S2_cg fun p a q b => by rw [w1 p a,w1 q b]; /-> p : ℕ;  a : p < M;  q : ℕ;  b : q < M  ⊢ (bS (PO p)) u * ((bS (PO q)) u * K3 p q) = K3 p q * ((bS (PO p)) u * (bS (PO q)) u) -/ ring)
  have W := psd_QF hw w
  --> W : 0 ≤ QF NW w fun i j => -1 * (cost i j + if i < M then if j < M then K3 i j else 0 else 0)
  simp only [cost,QF_add,QF_mul,QF_sum] at W
  --> W : 0 ≤ -1 * ((QF NW w (coA 0) + QF NW w (coA 1) + QF NW w (coA 2) + 1 / eD * (QF NW w (qf 10 10) + 2 * QF NW w (qf 10 6) + QF NW w (qf 6 15)) + 1 / eS * QF NW w (qf 11 11) + 2 * ∑ i ∈ range M, lc NW w (dL 3 i) * lc NW w fun b => de b i) + QF NW w fun a b => if a < M then if b < M then K3 a b else 0 else 0)
  rw [k,l,Q bD 10 10 10,Q bS 10 6 6,Q bS 11 11 11] at W
  --> W : 0 ≤ -1 * (… + 1 / eD * ((bD (V 10)) (V 10) + 2 * (bS (V 10)) (V 6) + QF NW w (qf 6 15)) + 1 / eS * (bS (V 11)) (V 11) + 2 * (kap * kap * (bS (V 10)) u - ((bS (V 3)) u + (bS (V 4)) u + (bS (V 5)) u + (bS (V 6)) u) - (bS (V 11)) u) + ∑ p ∈ range M, ∑ q ∈ range M, K3 p q * ((bS (PO p)) u * (bS (PO q)) u))
  · have a0 := cA 0 (by simp); have a1 := cA 1 (by simp); have a2 := cA 2 (by simp)
    --> a0 : 2 * (1 / (12 * kap) * (bD (V 0)) u + kap / 12 * (bS (V 0)) u) + 2 * (bS (V (3 + 0))) u ≤ cc 0 * ((hq (nuc 0) kap) u) u + eta 0 * ((bU (nuc 0)) u) u + QF NW w (coA 0)
    --> a1 : 2 * (1 / (12 * kap) * (bD (V 1)) u + kap / 12 * (bS (V 1)) u) + 2 * (bS (V (3 + 1))) u ≤ cc 1 * ((hq (nuc 1) kap) u) u + eta 1 * ((bU (nuc 1)) u) u + QF NW w (coA 1)
    --> a2 : 2 * (1 / (12 * kap) * (bD (V 2)) u + kap / 12 * (bS (V 2)) u) + 2 * (bS (V (3 + 2))) u ≤ cc 2 * ((hq (nuc 2) kap) u) u + eta 2 * ((bU (nuc 2)) u) u + QF NW w (coA 2)
    have e : hB (LL 4.8) u u = eps*bS u u+eD*bD u u+eS*bS u u+∑ A ∈ range 3, (cc A*hq (nuc A) kap u u+eta A*bU (nuc A) u u) := by
      rw [hB_,show !₂[0,0,4.8] = nuc 2 from rfl]; simp [sum_range_succ,hq,eD,eS,cc]; ring
    have b2 : kap*kap*bS (V 10) u = -kap/12*(bS (V 0) u+bS (V 1) u+bS (V 2) u) := by rw [b]; /-> ⊢ kap * kap * (-(1 / (12 * kap)) * …) = -kap / 12 * ((bS (V 0)) u + (bS (V 1)) u + (bS (V 2)) u) -/ field_simp
    simp only [sum_range_succ,sum_range_zero,map_zero,LinearMap.zero_apply,Nat.reduceAdd] at e S a0 a1 a2
    --> a0 : … + 2 * (bS (V 3)) u ≤ …;  a1 : … + 2 * (bS (V 4)) u ≤ …;  a2 : … + 2 * (bS (V 5)) u ≤ …
    --> e : ((hB (LL 4.8)) u) u = … + (0 + (cc 0 * ((hq (nuc 0) kap) u) u + eta 0 * ((bU (nuc 0)) u) u) + (cc 1 * ((hq (nuc 1) kap) u) u + eta 1 * ((bU (nuc 1)) u) u) + (cc 2 * ((hq (nuc 2) kap) u) u + eta 2 * ((bU (nuc 2)) u) u))
    --> S : 2 * (bS (V 11)) u + 2 * 0 ≤ eS * (bS u) u + 1 / eS * ((bS (V 11)) (V 11) + 2 * 0 + 0)
    linarith [b bD]
  --> W : 0 ≤ -1 * (… + 1 / eD * ((bD (V 10)) (V 10) + 2 * (bS (V 10)) (V 6) + QF NW w (qf 6 15)) + 1 / eS * QF NW w (qf 11 11) + 2 * (kap * kap * (bS (V 10)) u - ((bS (V 3)) u + (bS (V 4)) u + (bS (V 5)) u + (bS (V 6)) u) - (bS (V 11)) u) + ∑ p ∈ range M, ∑ q ∈ range M, K3 p q * ((bS (PO p)) u * (bS (PO q)) u))
  --> ⊢ ∀ (j a : ℕ), AP 11 j a = lc NB (OV 11 j) fun b => (bS (gg a)) (gg b)
  all_goals intro j a; simp only [ggD,ggS]; rfl
lemma M4 : 4 ≤ M := Nat.le_add_left _ _
def RM (p q r s : ℕ) := CH 1 NP C p r q s
lemma RM1 (p q r s) : RM p q r s = RM r s p q := by rw [RM,CH1,CH2,RM]
lemma RM2 (p q r s) : RM p q r s = RM q p s r := CH3 ..
lemma sm_ (H : Facts) {a} (h : a < NP) : sm a < NP ∧ sm (sm a) = a ∧ lx (sm a) = lx a ∧ ce (sm a) 0 = ce a 0 ∧ ce (sm a) 1 = -ce a 1 ∧ ce (sm a) 2 = ce a 2 := by
  obtain ⟨-,-,-,-,-,-,-,-,-,-,-,-,-,-,-,-,-,-,k,-⟩ := H; /-> k : ∀ a < NP, sm a < NP ∧ sm (sm a) = a ∧ lx (sm a) = lx a ∧ ce (sm a) 0 = ce a 0 ∧ ce (sm a) 1 = -ce a 1 ∧ ce (sm a) 2 = ce a 2 -/ exact k a h
lemma sx_ (H : Facts) {a b} (ha : a < NP) (hb : b < NP) : sx (tri a b) = tri (sm a) (sm b) := by
  simp only [sx,H.2.1 a ha b hb]; /-> ⊢ tri (sm (max a b)) (sm (min a b)) = tri (sm a) (sm b) -/ rcases le_total a b with l|l <;> simp [l,tri_s (sm b)]
lemma sx2 (H : Facts) {a b} (ha : a < NP) (hb : b < NP) : sx (tri (sm a) (sm b)) = tri a b := by
  rw [sx_ H (sm_ H ha).1 (sm_ H hb).1,(sm_ H ha).2.1,(sm_ H hb).2.1]
lemma g4_sm (H : Facts) {a b c d} (ha : a < NP) (hb : b < NP) (hc : c < NP) (hd : d < NP) : g4 1 (sm a) (sm b) (sm c) (sm d) = g4 1 a b c d := by
  have e : ∀ {a b}, a < NP → b < NP → pe 1 (tri a b) = al a+al b ∧ po 1 (tri a b) = mS a b ∧ ∀ j, pc 1 (tri a b) j = mc a b j := fun {a b} ha hb => by
    --> ha✝ : a✝ < NP;  hb✝ : b✝ < NP
    --> ⊢ pe 1 (tri a b) = al a + al b ∧ po 1 (tri a b) = mS a b ∧ ∀ (j : ℕ), pc 1 (tri a b) j = mc a b j
    have : mS b a = mS a b := by rw [← ggS,bSs,ggS]
    simp only [pe,po,pc,H.2.1 a ha b hb]; /-> ⊢ al (pr 1 (max a b)) + al (pr 1 (min a b)) = al a + al b ∧ mS (pr 1 (max a b)) (pr 1 (min a b)) = mS a b ∧ ∀ (j : ℕ), mc (pr 1 (max a b)) (pr 1 (min a b)) j = mc a b j -/ rcases le_total a b with l|l <;> simp [l,pr,this,mc,add_comm]
  have f : ∀ {a b}, a < NP → b < NP → al (sm a)+al (sm b) = al a+al b ∧ mS (sm a) (sm b) = mS a b ∧ mc (sm a) (sm b) 0 = mc a b 0 ∧ mc (sm a) (sm b) 1 = -mc a b 1 ∧ mc (sm a) (sm b) 2 = mc a b 2 := fun {a b} ha hb => by
    --> ha✝ : a✝ < NP;  hb✝ : b✝ < NP
    --> ⊢ al (sm a) + al (sm b) = al a + al b ∧ mS (sm a) (sm b) = mS a b ∧ mc (sm a) (sm b) 0 = mc a b 0 ∧ mc (sm a) (sm b) 1 = -mc a b 1 ∧ mc (sm a) (sm b) 2 = mc a b 2
    have : d2 (sm a) (sm b) = d2 a b := by simp only [d2,sq3,sm_ H ha,sm_ H hb]; /-> ⊢ (ce b 0 - ce a 0) * (ce b 0 - ce a 0) + (-ce b 1 - -ce a 1) * (-ce b 1 - -ce a 1) + (ce b 2 - ce a 2) * (ce b 2 - ce a 2) = (ce b 0 - ce a 0) * (ce b 0 - ce a 0) + (ce b 1 - ce a 1) * (ce b 1 - ce a 1) + (ce b 2 - ce a 2) * (ce b 2 - ce a 2) -/ ring
    simp only [mS,this,mu,mc,al,sm_ H ha,sm_ H hb,true_and,and_true]; /-> ⊢ (rexp (lx a) * -ce a 1 + rexp (lx b) * -ce b 1) / (rexp (lx a) + rexp (lx b)) = -((rexp (lx a) * ce a 1 + rexp (lx b) * ce b 1) / (rexp (lx a) + rexp (lx b))) -/ ring
  simp only [g4,er,e ha hb,e hc hd,e (sm_ H ha).1 (sm_ H hb).1,e (sm_ H hc).1 (sm_ H hd).1,f ha hb,f hc hd]
  --> ⊢ mS a b * mS c d * kn 1 ((al a + al b) * (al c + al d) / (al a + al b + (al c + al d))) (sq3 (mc c d 0 - mc a b 0) (-mc c d 1 - -mc a b 1) (mc c d 2 - mc a b 2)) = mS a b * mS c d * kn 1 ((al a + al b) * (al c + al d) / (al a + al b + (al c + al d))) (sq3 (mc c d 0 - mc a b 0) (mc c d 1 - mc a b 1) (mc c d 2 - mc a b 2))
  congr 2; unfold sq3; /-> ⊢ (mc c d 0 - mc a b 0) * (mc c d 0 - mc a b 0) + (-mc c d 1 - -mc a b 1) * (-mc c d 1 - -mc a b 1) + (mc c d 2 - mc a b 2) * (mc c d 2 - mc a b 2) = (mc c d 0 - mc a b 0) * (mc c d 0 - mc a b 0) + (mc c d 1 - mc a b 1) * (mc c d 1 - mc a b 1) + (mc c d 2 - mc a b 2) * (mc c d 2 - mc a b 2) -/ ring
lemma RG_ (H : Facts) (w) {a b c d} (ha : a < NP) (hb : b < NP) (hc : c < NP) (hd : d < NP) : RG w (tri a b) (tri c d) = w*g4 1 a b c d := by
  unfold RG RT PL; split_ifs with h
  --> h : max (tri a b) (tri c d) ≤ max (sx (tri a b)) (sx (tri c d))
  --> ⊢ w * fo 1 (pcount NP) (fx (pcount NP) (tri a b) (tri c d)) (fy (pcount NP) (tri a b) (tri c d)) = w * g4 1 a b c d
  · rw [fo_ 1 ha hb hc hd,ec,if_pos (.inr h),g4]
  --> h : ¬max (tri a b) (tri c d) ≤ max (sx (tri a b)) (sx (tri c d))
  --> ⊢ w * fo 1 (pcount NP) (fx (pcount NP) (sx (tri a b)) (sx (tri c d))) (fy (pcount NP) (sx (tri a b)) (sx (tri c d))) = w * g4 1 a b c d
  rw [sx_ H ha hb,sx_ H hc hd] at h ⊢
  --> h : ¬max (tri a b) (tri c d) ≤ max (tri (sm a) (sm b)) (tri (sm c) (sm d))
  --> ⊢ w * fo 1 (pcount NP) (fx (pcount NP) (tri (sm a) (sm b)) (tri (sm c) (sm d))) (fy (pcount NP) (tri (sm a) (sm b)) (tri (sm c) (sm d))) = w * g4 1 a b c d
  rw [fo_ 1 (sm_ H ha).1 (sm_ H hb).1 (sm_ H hc).1 (sm_ H hd).1,ec,sx2 H ha hb,sx2 H hc hd,if_pos (.inr (not_le.1 h).le),← g4,g4_sm H ha hb hc hd]
lemma sum_sm (H : Facts) {f g : ℕ → ℝ} (h : ∀ a < NP, f (sm a) = g a) : ∑ a ∈ range NP, f a = ∑ a ∈ range NP, g a := by
  symm; /-> ⊢ ∑ a ∈ range NP, g a = ∑ a ∈ range NP, f a -/ apply sum_nbij' sm sm <;> intro a k <;> rw [mem_range] at k <;> simp only [mem_range,sm_ H k,h a k]
lemma C_sm (H : Facts) {p a} (hp : p < M) (ha : a < NP) : C p (sm a) = sn (wpar p)*C p a := by
  obtain ⟨-,-,-,-,-,-,-,-,-,-,-,-,-,-,-,-,-,-,-,k,-⟩ := id H
  --> k : ∀ p < M, ∀ a < NP, dC p (sm a) = sn (wpar p) * dC p a
  simp only [C,k p hp a ha,nrm,al,sm_ H ha,mul_assoc]
lemma J1_ (H : Facts) {b c d i} (hi : i < 4) (hb : b < NP) (hc : c < NP) (hd : d < NP) : J1 (tri c d) b i = lc NP (C i) fun a => g4 1 a b c d := by
  obtain ⟨-,-,-,-,-,-,-,-,-,-,-,-,-,-,-,-,-,-,-,-,k,-⟩ := id H
  --> k : ∀ i < 4, wpar i = 0
  unfold J1 lc; split_ifs with h
  --> h : tri c d ≤ sx (tri c d)  ⊢ J0 (tri c d) b i = ∑ a ∈ range NP, C i a * (fun a => g4 1 a b c d) a
  · rw [J0,if_pos h]; /-> ⊢ ∑ a ∈ range NP, RG (C i a) (tri a b) (tri c d) = ∑ a ∈ range NP, C i a * (fun a => g4 1 a b c d) a -/ exact sum_congr rfl fun a l => RG_ H _ (mem_range.1 l) hb hc hd
  --> h : ¬tri c d ≤ sx (tri c d)
  --> ⊢ J0 (sx (tri c d)) (sm b) i = ∑ a ∈ range NP, C i a * (fun a => g4 1 a b c d) a
  rw [sx_ H hc hd] at h ⊢
  --> h : ¬tri c d ≤ tri (sm c) (sm d)
  --> ⊢ J0 (tri (sm c) (sm d)) (sm b) i = ∑ a ∈ range NP, C i a * (fun a => g4 1 a b c d) a
  rw [J0,sx2 H hc hd,if_pos (by omega)]; refine sum_sm H fun a ha => ?_
  --> a : ℕ;  ha : a < NP
  --> ⊢ RG (C i (sm a)) (tri (sm a) (sm b)) (tri (sm c) (sm d)) = C i a * (fun a => g4 1 a b c d) a
  rw [RG_ H _ (sm_ H ha).1 (sm_ H hb).1 (sm_ H hc).1 (sm_ H hd).1,g4_sm H ha hb hc hd,C_sm H (hi.trans_le M4) ha,k i hi]; /-> ⊢ sn 0 * C i a * g4 1 a b c d = C i a * (fun a => g4 1 a b c d) a -/ simp [sn]
lemma KD_ (H : Facts) {a c m} (hm : m < 10) (ha : a < NP) (hc : c < NP) : KD a c m = S2 NP fun b d => F2 m b d*g4 1 a b c d := by
  obtain ⟨-,-,-,-,-,-,-,-,-,-,-,-,-,-,-,-,-,-,-,-,-,k,-⟩ := id H
  --> k : ∀ m < 10, ∀ p < M, ∀ q < M, wpar p = wpar q ∨ F m p q = 0
  unfold KD; split_ifs with h
  --> h : a * NP + c ≤ sm a * NP + sm c  ⊢ KC a c m = S2 NP fun b d => F2 m b d * g4 1 a b c d
  · simp only [KC,KB,if_pos h]; /-> ⊢ ∑ b ∈ range NP, ∑ d ∈ range NP, RG (F2 m b d) (tri a b) (tri c d) = S2 NP fun b d => F2 m b d * g4 1 a b c d -/ exact S2_cg fun b hb d hd => RG_ H _ ha hb hc hd
  --> h : ¬a * NP + c ≤ sm a * NP + sm c  ⊢ KC (sm a) (sm c) m = S2 NP fun b d => F2 m b d * g4 1 a b c d
  simp only [KC,KB,(sm_ H ha).2.1,(sm_ H hc).2.1,if_pos (not_le.1 h).le,S2]; refine sum_sm H fun b hb => sum_sm H fun d hd => ?_
  --> b : ℕ;  hb : b < NP;  d : ℕ;  hd : d < NP
  --> ⊢ RG (F2 m (sm b) (sm d)) (tri (sm a) (sm b)) (tri (sm c) (sm d)) = F2 m b d * g4 1 a b c d
  rw [RG_ H _ (sm_ H ha).1 (sm_ H hb).1 (sm_ H hc).1 (sm_ H hd).1,g4_sm H ha hb hc hd]; refine congrArg (·*_) ?_
  --> ⊢ F2 m (sm b) (sm d) = F2 m b d
  simp only [F2,F1,mul_sum]; refine S2_cg fun p hp q hq => ?_
  --> p : ℕ;  hp : p < M;  q : ℕ;  hq : q < M
  --> ⊢ C p (sm b) * (C q (sm d) * F m p q) = C p b * (C q d * F m p q)
  rw [C_sm H hp hb,C_sm H hq hd]; rcases k m hm p hp q hq with e|e <;> rw [e]
  --> e : wpar p = wpar q
  --> ⊢ sn (wpar q) * C p b * (sn (wpar q) * C q d * F m p q) = C p b * (C q d * F m p q)
  · unfold sn; /-> ⊢ (if wpar q = 0 then 1 else -1) * C p b * ((if wpar q = 0 then 1 else -1) * C q d * F m p q) = C p b * (C q d * F m p q) -/ split_ifs <;> ring
  --> e : F m p q = 0  ⊢ sn (wpar p) * C p b * (sn (wpar q) * C q d * 0) = C p b * (C q d * 0)
  · ring
lemma MO0 (H : Facts) {i} (hi : i < 4) (p q) {k} (h : k < 4) : MO 0 (4*i+k) p q = RM i p k q := by
  rw [RM,CH2]; refine lc_cg fun d hd => lc_cg fun c hc => ?_
  --> d : ℕ;  hd : d < NP;  c : ℕ;  hc : c < NP
  --> ⊢ MA 0 (4 * i + k) d c = lc NP (C k) fun b => lc NP (C i) fun a => g4 1 a b c d
  simp only [MA,if_true,show (4*i+k)%4=k by omega,show (4*i+k)/4=i by omega]
  --> ⊢ ∑ x ∈ range NP, C k x * J1 (tri c d) x i = lc NP (C k) fun b => lc NP (C i) fun a => g4 1 a b c d
  exact lc_cg fun b hb => J1_ H hi hb hc hd
lemma MO1 (H : Facts) {i} (hi : i < 4) (p q) {k} (h : k < 4) : MO 1 (4*i+k) p q = RM i p q k := by
  rw [RM,CH2]; refine lc_cg fun d hd => ?_
  --> d : ℕ;  hd : d < NP
  --> ⊢ MH 1 (4 * i + k) q d = lc NP (C k) fun c => lc NP (C q) fun b => lc NP (C i) fun a => g4 1 a b c d
  rw [lc_comm]; refine lc_cg fun b hb => ?_
  --> b : ℕ;  hb : b < NP
  --> ⊢ MA 1 (4 * i + k) d b = lc NP (C k) fun a => lc NP (C i) fun a_1 => g4 1 a_1 b a d
  simp only [MA,if_true,one_ne_zero,if_false,show (4*i+k)%4=k by omega,show (4*i+k)/4=i by omega]
  --> ⊢ ∑ x ∈ range NP, C k x * J1 (tri x d) b i = lc NP (C k) fun a => lc NP (C i) fun a_1 => g4 1 a_1 b a d
  exact lc_cg fun c hc => J1_ H hi hb hc hd
lemma MO2 (H : Facts) (p q) {m} (h : m < 10) : MO 2 m p q = S2 M fun r s => F m r s*RM p q r s := by
  have e : ∀ r s, RM p q r s = lc NP (C r) fun b => lc NP (C s) fun d => lc NP (C p) fun a => lc NP (C q) fun c => g4 1 a b c d := fun r s => by
    --> r s : ℕ
    --> ⊢ RM p q r s = lc NP (C r) fun b => lc NP (C s) fun d => lc NP (C p) fun a => lc NP (C q) fun c => g4 1 a b c d
    simp only [RM,CH,lc_comm NP NP (C q) (C r),lc_comm NP NP (C q) (C p),lc_comm NP NP (C s) (C r)]
  have : ∀ (c) (f : R2) (g : ℕ → R2), S2 NP (fun b d => f b d*lc NP c fun a => g a b d) = lc NP c fun a => S2 NP fun b d => f b d*g a b d := fun c f g => by
    --> c : ℕ → ℝ;  f : R2;  g : ℕ → R2
    --> ⊢ (S2 NP fun b d => f b d * lc NP c fun a => g a b d) = lc NP c fun a => S2 NP fun b d => f b d * g a b d
    simp only [lc,← S2_mul,S2_sum,mul_sum,mul_left_comm]
  simp only [e]; rw [S2_tr]; simp only [this]
  --> ⊢ MO 2 m p q = lc NP (C p) fun a => lc NP (C q) fun a_1 => S2 NP fun b d => (∑ p ∈ range M, C p b * ∑ q ∈ range M, C q d * F m p q) * g4 1 a b a_1 d
  refine lc_cg fun a ha => lc_cg fun c hc => ?_
  --> a : ℕ;  ha : a < NP;  c : ℕ;  hc : c < NP
  --> ⊢ MA 2 m a c = S2 NP fun b d => (∑ p ∈ range M, C p b * ∑ q ∈ range M, C q d * F m p q) * g4 1 a b c d
  rw [show MA 2 m a c = KD a c m from if_pos h]
  --> ⊢ KD a c m = S2 NP fun b d => (∑ p ∈ range M, C p b * ∑ q ∈ range M, C q d * F m p q) * g4 1 a b c d
  exact KD_ H h ha hc
def ff (x p q : ℕ) := if x < 4*M then de p (x/M)*de q (x%M) else F (x-4*M) p q
def pa2 (u a : R2) := S2 M fun p q => u p q*a p q
lemma pa2_de {i b} (hi : i < M) (hb : b < M) (a) : pa2 (fun p q => de p i*de q b) a = a i b := by simp [pa2,S2,de,hi,hb]
lemma dM {x} (h : x < 4*M) : x/M < 4 := Nat.div_lt_of_lt_mul (by omega)
lemma ff1 {x} (h : x < 4*M) (a) : pa2 (ff x) a = a (x/M) (x%M) := by
  unfold ff; simp only [h,if_true]; /-> ⊢ pa2 (fun p q => de p (x / M) * de q (x % M)) a = a (x / M) (x % M) -/ exact pa2_de ((dM h).trans_le M4) (Nat.mod_lt _ (by omega)) _
lemma ff2 {x} (h : ¬x < 4*M) : ff x = F (x-4*M) := by unfold ff; /-> ⊢ (fun p q => if x < 4 * M then de p (x / M) * de q (x % M) else F (x - 4 * M) p q) = F (x - 4 * M) -/ simp only [h,if_false]
lemma pa2_lin (u a b : R2) (c : ℝ) : pa2 u (fun p q => a p q+c*b p q) = pa2 u a+c*pa2 u b := by simp only [pa2,mul_add,S2_add,mul_left_comm _ c,S2_mul]
lemma pa2_comm (u v) (R : R4) : pa2 u (fun p q => pa2 v (R p q)) = pa2 v fun r s => pa2 u fun p q => R p q r s := by
  simp only [pa2,← S2_mul]; rw [S2_comm]; /-> ⊢ (S2 M fun a b => S2 M fun i j => u i j * (v a b * R i j a b)) = S2 M fun p q => S2 M fun a b => v p q * (u a b * R a b p q) -/ simp only [mul_left_comm]
def Rz (z p q r s : ℕ) := RM p q r s+sn z*RM p q s r
lemma RS_ (H : Facts) (z x y) (hx : x < NF) (hy : y < NF) : RS z x y = pa2 (ff x) fun p q => pa2 (ff y) (Rz z p q) := by
  wlog l : x ≤ y generalizing x y
  --> this : ∀ (x y : ℕ), x < NF → y < NF → x ≤ y → RS z x y = pa2 (ff x) fun p q => pa2 (ff y) (Rz z p q)
  --> l : ¬x ≤ y
  · rw [pa2_comm,RS,min_comm,max_comm,← RS,this y x hy hx (by omega)]; congr 1; ext p q; congr 1; ext r s; /-> p q r s : ℕ  ⊢ Rz z p q r s = Rz z r s p q -/ rw [Rz,Rz,RM1 r s,RM1 r s,RM2 q p]
  --> l : x ≤ y
  rw [RS,min_eq_left l,max_eq_right l,RU]
  --> ⊢ (if y < 4 * M then MO 0 (4 * (x / M) + y / M) (x % M) (y % M) + sn z * MO 1 (4 * (x / M) + y / M) (x % M) (y % M) else if x < 4 * M then RF z (y - 4 * M) (x / M) (x % M) else ∑ p ∈ range M, ∑ q ∈ range M, F (x - 4 * M) p q * RF z (y - 4 * M) p q) = …
  by_cases h : y < 4*M
  --> h : y < 4 * M
  · rw [if_pos h,ff1 (by omega),ff1 h,MO0 H (dM (by omega)) _ _ (dM h),MO1 H (dM (by omega)) _ _ (dM h),Rz]
  --> h : ¬y < 4 * M
  have : ∀ p q, pa2 (ff y) (Rz z p q) = RF z (y-4*M) p q := fun p q => by
    --> p q : ℕ  ⊢ pa2 (ff y) (Rz z p q) = RF z (y - 4 * M) p q
    unfold Rz; unfold NF at hy; rw [pa2_lin,ff2 h,RF,MO2 H _ _ (by omega),MO2 H _ _ (by omega)]; simp only [RM2 q p]; /-> hy : y < 4 * M + 10  ⊢ (pa2 (F (y - 4 * M)) (RM p q) + sn z * pa2 (F (y - 4 * M)) fun r s => RM p q s r) = (S2 M fun r s => F (y - 4 * M) r s * RM p q r s) + sn z * S2 M fun r s => F (y - 4 * M) r s * RM p q s r -/ rfl
  simp only [this,if_neg h]; split_ifs with k
  --> k : x < 4 * M  ⊢ RF z (y - 4 * M) (x / M) (x % M) = pa2 (ff x) fun p q => RF z (y - 4 * M) p q
  · rw [ff1 k]
  --> k : ¬x < 4 * M  ⊢ … = pa2 (ff x) fun p q => RF z (y - 4 * M) p q
  · rw [ff2 k]; /-> ⊢ … = pa2 (F (x - 4 * M)) fun p q => RF z (y - 4 * M) p q -/ rfl
lemma dm {b} (i) (h : b < M) : (i*M+b)/M = i ∧ (i*M+b)%M = b := ⟨by rw [mul_comm,Nat.mul_add_div (by omega),Nat.div_eq_of_lt h]; rfl,Nat.mul_add_mod_of_lt h⟩
lemma WS_ (z) (a : R2) : QF NF (fun x => pa2 (ff x) a) (WS z) = S2 4 (fun i k => S2 M fun b c => (K0 i k b c+sn z*K1 i k b c)*(a i b*a k c))+∑ m ∈ range 10, a (di m) (dj m)*pa2 (F m) a := by
  have sp : ∀ f : ℕ → ℝ, ∑ x ∈ range NF, f x = ∑ i : Fin 4, ∑ b : Fin M, f (i*M+b)+∑ m ∈ range 10, f (4*M+m) := fun f => by
    --> f : ℕ → ℝ  ⊢ ∑ x ∈ range NF, f x = ∑ i, ∑ b, f (↑i * M + ↑b) + ∑ m ∈ range 10, f (4 * M + m)
    rw [NF,sum_range_add,sum_rm]; /-> ⊢ ∑ i ∈ range 4, ∑ b ∈ range M, f (i * M + b) + ∑ x ∈ range 10, f (4 * M + x) = … -/ simp only [sum_range]
  have l : ∀ (i : Fin 4) (b : Fin M), i*M+b < 4*M := fun i b => by nlinarith [i.2,b.2]
  have n : ∀ m, ¬4*M+m < 4*M := by omega
  simp only [QF,lc,sp,WS,l,n,if_true,if_false,ff1 (l _ _),ff2 (n _),dm _ (Fin.is_lt _),mul_zero,sum_const_zero,add_zero,Nat.add_sub_cancel_left]
  --> ⊢ ∑ x, ∑ x_1, a ↑x ↑x_1 * ∑ x_2, ∑ x_3, a ↑x_2 ↑x_3 * (K0 ↑x ↑x_2 ↑x_1 ↑x_3 + sn z * K1 ↑x ↑x_2 ↑x_1 ↑x_3) + ∑ x ∈ range 10, pa2 (F x) a * ∑ x_1, ∑ x_2, a ↑x_1 ↑x_2 * (de (↑x_1) (di x) * de (↑x_2) (dj x)) = …
  congr 1
  --> ⊢ ∑ x, ∑ x_1, a ↑x ↑x_1 * ∑ x_2, ∑ x_3, a ↑x_2 ↑x_3 * (K0 ↑x ↑x_2 ↑x_1 ↑x_3 + sn z * K1 ↑x ↑x_2 ↑x_1 ↑x_3) = S2 4 fun i k => S2 M fun b c => (K0 i k b c + sn z * K1 i k b c) * (a i b * a k c)
  · simp only [S2,sum_range,mul_sum]; refine sum_congr rfl fun i _ => ?_; rw [sum_comm]; congr! 3; /-> i : Fin 4;  x✝³ : i ∈ univ;  x✝² : Fin 4;  a✝² : x✝² ∈ univ;  x✝¹ : Fin M;  a✝¹ : x✝¹ ∈ univ;  x✝ : Fin M;  a✝ : x✝ ∈ univ  ⊢ a ↑i ↑x✝¹ * (a ↑x✝² ↑x✝ * (K0 ↑i ↑x✝² ↑x✝¹ ↑x✝ + sn z * K1 ↑i ↑x✝² ↑x✝¹ ↑x✝)) = (K0 ↑i ↑x✝² ↑x✝¹ ↑x✝ + sn z * K1 ↑i ↑x✝² ↑x✝¹ ↑x✝) * (a ↑i ↑x✝¹ * a ↑x✝² ↑x✝) -/ ring
  --> ⊢ ∑ x ∈ range 10, pa2 (F x) a * ∑ x_1, ∑ x_2, a ↑x_1 ↑x_2 * (de (↑x_1) (di x) * de (↑x_2) (dj x)) = ∑ m ∈ range 10, a (di m) (dj m) * pa2 (F m) a
  · refine sum_congr rfl fun m h => ?_
    --> m : ℕ;  h : m ∈ range 10
    --> ⊢ pa2 (F m) a * ∑ x, ∑ x_1, a ↑x ↑x_1 * (de (↑x) (di m) * de (↑x_1) (dj m)) = a (di m) (dj m) * pa2 (F m) a
    have : di m < 4 ∧ dj m < M := by have := M4; rw [mem_range] at h; /-> h : m < 10;  this : 4 ≤ M -/ interval_cases m <;> simp [di,dj] <;> omega
    have e : ∑ k ∈ range 4, ∑ c ∈ range M, a k c*(de k (di m)*de c (dj m)) = a (di m) (dj m) := by simp [de,this]
    simp only [sum_range] at e; /-> e : ∑ i, ∑ i_1, a ↑i ↑i_1 * (de (↑i) (di m) * de (↑i_1) (dj m)) = a (di m) (dj m) -/ rw [e,mul_comm]
lemma twobody (H : Facts) (a : R2) (v) (h : ∀ u : R2, 2*S2 M (fun p q => u p q*a p q)-S4 M u u RM ≤ v) : Wf M K0 K1 K2 (fun p q r s => a p q*a r s+a q p*a s r) ≤ v := by
  obtain ⟨-,-,-,-,-,-,-,-,-,-,-,-,-,-,-,-,-,-,-,-,-,-,hy,-⟩ := id H
  --> hy : ∀ z < 2, psd NF fun i j => 2 * Y z i j - ∑ a ∈ range NF, Y z i a * RY z j a - WS z i j
  let A z : R2 := fun p q => a p q+sn z*a q p
  have key : ∀ z < 2, ∃ u, QF NF (fun x => pa2 (ff x) (A z)) (WS z) ≤ 2*pa2 u (A z)-pa2 u fun p q => pa2 u (Rz z p q) := fun z hz => by
    --> z : ℕ;  hz : z < 2
    --> ⊢ ∃ u, QF NF (fun x => pa2 (ff x) (A z)) (WS z) ≤ 2 * pa2 u (A z) - pa2 u fun p q => pa2 u (Rz z p q)
    set w := fun x => pa2 (ff x) (A z)
    --> ⊢ ∃ u, QF NF w (WS z) ≤ 2 * pa2 u (A z) - pa2 u fun p q => pa2 u (Rz z p q)
    have e : ∀ c b, pa2 (fun p q => lc NF c fun x => ff x p q) b = lc NF c fun x => pa2 (ff x) b := fun c b => by simp only [pa2,lc,← S2_mul,S2_sum,sum_mul,mul_assoc]
    have e2 : ∀ c u (b : ℕ → R2), pa2 u (fun p q => lc NF c fun x => b x p q) = lc NF c fun x => pa2 u (b x) := fun c u b => by simp only [pa2,lc,← S2_mul,S2_sum,mul_sum,mul_left_comm]
    refine ⟨fun p q => lc NF (fun x => lc NF w fun j => Y z j x) fun x => ff x p q,?_⟩
    --> ⊢ QF NF w (WS z) ≤ 2 * pa2 (fun p q => lc NF (fun x => lc NF w fun j => Y z j x) fun x => ff x p q) (A z) - pa2 (fun p q => lc NF (fun x => lc NF w fun j => Y z j x) fun x => ff x p q) fun p q => pa2 (fun p q => lc NF (fun x => lc NF w fun j => Y z j x) fun x => ff x p q) (Rz z p q)
    have := psd_QF (hy z hz) w
    --> this : 0 ≤ QF NF w fun i j => 2 * Y z i j - ∑ a ∈ range NF, Y z i a * RY z j a - WS z i j
    simp only [QF_sub,QF_mul,sub_nonneg] at this
    --> this : QF NF w (WS z) ≤ 2 * QF NF w (Y z) - QF NF w fun a b => ∑ a_1 ∈ range NF, Y z a a_1 * RY z b a_1
    refine this.trans_eq ?_
    --> ⊢ (2 * QF NF w (Y z) - QF NF w fun a b => ∑ a_1 ∈ range NF, Y z a a_1 * RY z b a_1) = …
    simp only [e]; simp only [e2]; congr 1
    --> ⊢ 2 * QF NF w (Y z) = 2 * lc NF (fun x => lc NF w fun j => Y z j x) fun x => pa2 (ff x) (A z)
    · rw [← lc_lc]; congr 1; /-> ⊢ QF NF w (Y z) = lc NF w fun j => lc NF (Y z j) fun x => pa2 (ff x) (A z) -/ exact lc_cg fun _ _ => sum_congr rfl fun _ _ => mul_comm _ _
    --> ⊢ (QF NF w …) = lc NF (fun x => lc NF w fun j => Y z j x) fun x => lc NF (fun x => lc NF w fun j => Y z j x) fun x_1 => pa2 (ff x) fun p q => pa2 (ff x_1) (Rz z p q)
    · exact (QF_lc NF NF w (Y z) (RS z)).trans (lc_cg fun x a => lc_cg fun y b => RS_ H z x y a b)
  obtain ⟨u,p⟩ := key 0 (by simp); obtain ⟨w,q⟩ := key 1 (by simp)
  --> u : R2
  --> p : QF NF (fun x => pa2 (ff x) (A 0)) (WS 0) ≤ 2 * pa2 u (A 0) - pa2 u fun p q => pa2 u (Rz 0 p q)
  --> w : R2
  --> q : QF NF (fun x => pa2 (ff x) (A 1)) (WS 1) ≤ 2 * pa2 w (A 1) - pa2 w fun p q => pa2 w (Rz 1 p q)
  have sy : ∀ f g : R2, (∀ b c, f b c+f c b = g b c+g c b) → S2 M f = S2 M g := fun f g e => by
    --> f g : R2;  e : ∀ (b c : ℕ), f b c + f c b = g b c + g c b  ⊢ S2 M f = S2 M g
    have := congrArg (S2 M) (funext₂ e); rw [S2_add,S2_add,← S2_sw M f,← S2_sw M g] at this; /-> this : S2 M f + S2 M f = S2 M g + S2 M g -/ linarith
  let U : R2 := fun p q => (u p q+u q p+w p q-w q p)/2
  have eU : ∀ b : R2, pa2 U b = 1/2*(pa2 u (fun p q => b p q+sn 0*b q p)+pa2 w fun p q => b p q+sn 1*b q p) := fun b => by
    --> b : R2
    --> ⊢ pa2 U b = 1 / 2 * ((pa2 u fun p q => b p q + sn 0 * b q p) + pa2 w fun p q => b p q + sn 1 * b q p)
    simp only [pa2,← S2_add,← S2_mul]; /-> ⊢ (S2 M fun p q => U p q * b p q) = S2 M fun a b_1 => 1 / 2 * (u a b_1 * (b a b_1 + sn 0 * b b_1 a) + w a b_1 * (b a b_1 + sn 1 * b b_1 a)) -/ exact sy _ _ fun _ _ => by simp [sn,U]; /-> x✝¹ x✝ : ℕ  ⊢ (u x✝¹ x✝ + u x✝ x✝¹ + w x✝¹ x✝ - w x✝ x✝¹) / 2 * b x✝¹ x✝ + (u x✝ x✝¹ + u x✝¹ x✝ + w x✝ x✝¹ - w x✝¹ x✝) / 2 * b x✝ x✝¹ = 2⁻¹ * (u x✝¹ x✝ * (b x✝¹ x✝ + b x✝ x✝¹) + w x✝¹ x✝ * (b x✝¹ x✝ + -b x✝ x✝¹)) + 2⁻¹ * (u x✝ x✝¹ * (b x✝ x✝¹ + b x✝¹ x✝) + w x✝ x✝¹ * (b x✝ x✝¹ + -b x✝¹ x✝)) -/ ring
  have h : 2*pa2 U a-pa2 U (fun p q => pa2 U (RM p q)) ≤ v := h U
  rw [eU,eU] at h
  --> h : 2 * (1 / 2 * ((pa2 u fun p q => a p q + sn 0 * a q p) + pa2 w fun p q => a p q + sn 1 * a q p)) - 1 / 2 * ((pa2 u fun p q => pa2 U (RM p q) + sn 0 * pa2 U (RM q p)) + pa2 w fun p q => pa2 U (RM p q) + sn 1 * pa2 U (RM q p)) ≤ v
  have r : ∀ z x, (∀ p q r s, U r s*RM p q r s+sn z*(U r s*RM q p r s)+(U s r*RM p q s r+sn z*(U s r*RM q p s r)) = x r s*Rz z p q r s+x s r*Rz z p q s r) →
      ∀ p q, pa2 U (RM p q)+sn z*pa2 U (RM q p) = pa2 x (Rz z p q) := fun z (x : R2) e p q => by
    --> z : ℕ;  x : R2
    --> e : ∀ (p q r s : ℕ), U r s * RM p q r s + sn z * (U r s * RM q p r s) + (U s r * RM p q s r + sn z * (U s r * RM q p s r)) = x r s * Rz z p q r s + x s r * Rz z p q s r
    --> p q : ℕ  ⊢ pa2 U (RM p q) + sn z * pa2 U (RM q p) = pa2 x (Rz z p q)
    simp only [pa2,← S2_mul,← S2_add]; /-> ⊢ (S2 M fun a b => U a b * RM p q a b + sn z * (U a b * RM q p a b)) = S2 M fun p_1 q_1 => x p_1 q_1 * Rz z p q p_1 q_1 -/ exact sy _ _ (e p q)
  simp only [r 0 u fun p q r s => by simp [U,Rz,sn,RM2 q p]; ring,r 1 w fun p q r s => by simp [U,Rz,sn,RM2 q p]; ring] at h
  --> h : … - 1 / 2 * ((pa2 u fun p q => pa2 u (Rz 0 p q)) + pa2 w fun p q => pa2 w (Rz 1 p q)) ≤ v
  have : 2*Wf M K0 K1 K2 (fun p q r s => a p q*a r s+a q p*a s r) = QF NF (fun x => pa2 (ff x) (A 0)) (WS 0)+QF NF (fun x => pa2 (ff x) (A 1)) (WS 1) := by
    rw [WS_,WS_]; simp only [Wf,S2_comm M 4,pa2,← S2_mul M,S2_sum,← S2_add M]
    refine sy _ _ fun b c => ?_
    --> b c : ℕ  ⊢ (long)
    simp [S2,sum_range_succ,A,sn,F,di,dj]; ring
  linarith
end Numerics
end
end

section
open Real Finset Fk
noncomputable section
namespace Numerics
instance : NeZero M := ⟨by have := M4; /-> this : 4 ≤ M  ⊢ M ≠ 0 -/ omega⟩
def fm (i : ℕ) : Fin M := Fin.ofNat M i
lemma fm_ {i} (h : i < M) : (fm i).1 = i := Nat.mod_eq_of_lt h
lemma Xs (z x y) : X z x y = X z y x := by simp only [X,max_comm,min_comm]
lemma gram_psd {I : Type} {K : I → I → ℝ} (g : Gram K) {n z} (h : psd n (X z)) (o : ℕ → I) : 0 ≤ S2 n fun x y => X z x y*K (o x) (o y) := by
  obtain ⟨B,e⟩ := psd_fac (Xs z) h
  --> B : ℕ → Fin n → ℝ;  e : ∀ (i j : Fin n), X z ↑i ↑j = ∑ k, B (↑i) k * B (↑j) k
  have := sum_nonneg (s := univ) fun k _ => g n o fun i => B i k
  --> this : 0 ≤ ∑ i, ∑ i_1 ∈ range n, ∑ j ∈ range n, B i_1 i * B j i * K (o i_1) (o j)
  simp only [S2,sum_range,e,sum_mul] at this ⊢
  --> this : 0 ≤ ∑ x, ∑ i, ∑ i_1, B (↑i) x * B (↑i_1) x * K (o ↑i) (o ↑i_1)
  --> ⊢ 0 ≤ ∑ x, ∑ x_1, ∑ i, B (↑x) i * B (↑x_1) i * K (o ↑x) (o ↑x_1)
  rwa [sum_comm,sum_congr rfl fun _ _ => sum_comm] at this
lemma S2_rm (n) (f : R2) : S2 (n*M) f = S2 M fun b c => S2 n fun v w => f (v*M+b) (w*M+c) := by
  rw [← S2_comm]; simp only [S2,sum_rm]; /-> ⊢ ∑ i ∈ range n, ∑ b ∈ range M, ∑ i_1 ∈ range n, ∑ b_1 ∈ range M, f (i * M + b) (i_1 * M + b_1) = ∑ x ∈ range n, ∑ q ∈ range n, ∑ x_1 ∈ range M, ∑ x_2 ∈ range M, f (x * M + x_1) (q * M + x_2) -/ exact sum_congr rfl fun _ _ => sum_comm
lemma block {I : Type} {K : I → I → ℝ} (g : Gram K) {n z} (h : psd (n*M) (X z)) (o : ℕ → ℕ → I) (L : R4)
    (e : ∀ v w, ∀ b < M, ∀ c < M, K (o v b) (o w c) = L v b w c) : 0 ≤ S2 M fun b c => S2 n fun v w => xs z v b w c*L v b w c := by
  refine (gram_psd g h fun x => o (x/M) (x%M)).trans_eq ?_
  --> ⊢ (S2 (n * M) fun x y => X z x y * K (o (x / M) (x % M)) (o (y / M) (y % M))) = …
  rw [S2_rm]; /-> ⊢ (S2 M fun b c => S2 n fun v w => X z (v * M + b) (w * M + c) * K (o ((v * M + b) / M) ((v * M + b) % M)) (o ((w * M + c) / M) ((w * M + c) % M))) = … -/ exact S2_cg fun b p c q => by simp only [dm _ p,dm _ q,e _ _ b p c q,xs]
lemma gram4 {K : R4} (g : Gram fun x y : Fin M × Fin M => K x.1 x.2 y.1 y.2) (u : R2) : 0 ≤ pa2 u fun p q => pa2 u (K p q) := by
  refine (g (M*M) (fun x => (fm (x/M),fm (x%M))) fun x => u (x/M) (x%M)).trans_eq ?_
  --> ⊢ ∑ i ∈ range (M * M), ∑ j ∈ range (M * M), u (i / M) (i % M) * u (j / M) (j % M) * (fun x y => K ↑x.1 ↑x.2 ↑y.1 ↑y.2) (fm (i / M), fm (i % M)) (fm (j / M), fm (j % M)) = pa2 u fun p q => pa2 u (K p q)
  simp only [sum_rm,pa2,S2,mul_sum]
  --> ⊢ ∑ i ∈ range M, ∑ b ∈ range M, ∑ i_1 ∈ range M, ∑ b_1 ∈ range M, u ((i * M + b) / M) ((i * M + b) % M) * u ((i_1 * M + b_1) / M) ((i_1 * M + b_1) % M) * K ↑(fm ((i * M + b) / M)) ↑(fm ((i * M + b) % M)) ↑(fm ((i_1 * M + b_1) / M)) ↑(fm ((i_1 * M + b_1) % M)) = ∑ x ∈ range M, ∑ x_1 ∈ range M, ∑ x_2 ∈ range M, ∑ i ∈ range M, u x x_1 * (u x_2 i * K x x_1 x_2 i)
  exact S2_cg fun p a q b => S2_cg fun r c s d => by simp only [dm _ b,dm _ d,fm_ a,fm_ b,fm_ c,fm_ d,mul_assoc]
lemma S2_le {n} {f g : R2} (h : ∀ a < n, ∀ b < n, f a b ≤ g a b) : S2 n f ≤ S2 n g := sum_le_sum fun a k => sum_le_sum fun b l => h a (mem_range.1 k) b (mem_range.1 l)
lemma S2_d (f : R2) : S2 M (fun b c => de b c*f b c) = ∑ b ∈ range M, f b b := sum_congr rfl fun b h => by simp [de,mem_range.1 h]
variable {ν : ℝ} {γ : R2} {Γ : R4} (R : NRep M ν γ Γ)
include R
lemma qcond (m) : 0 ≤ S2 M fun b c => 2*tq m b c^2*ν+(de b c*(if b < 4 then 0 else 4*tn m)-2*∑ p ∈ range M, tq m p b*tq m p c)*γ b c+
    S2 4 fun i k => tq m i k*(if b < 4 then 1 else 2)*tq m b c*Γ i k b c := by
  have ts : ∀ p q, tq m p q = tq m q p := fun p q => by simp only [tq,max_comm,min_comm]
  have tz : ∀ p < 4, ∀ q, ¬q < 4 → tq m p q = 0 := fun p a q b => if_neg (by omega)
  let T : R2 := fun p q => if p < 4 then 0 else tq m p q
  have tT : tn m = S2 M fun p q => T p q^2 := S2_cg fun p _ q _ => by simp [T]
  set t := tq m
  --> ⊢ 0 ≤ S2 M fun b c => 2 * t b c ^ 2 * ν + (… - 2 * ∑ p ∈ range M, t p b * t p c) * γ b c + S2 4 fun i k => (t i k * if b < 4 then 1 else 2) * t b c * Γ i k b c
  let I : R2 := fun p q => if p < 4 then if q < 4 then t p q else 0 else 0
  have tI : ∀ p q, t p q = I p q+T p q := fun p q => by simp only [I,T]; split_ifs with a b <;> simp [t]; /-> p q : ℕ;  a : p < 4;  b : ¬q < 4  ⊢ tq m p q = 0 -/ exact tz p a q b
  have sy : ∀ f g : R4, (∀ p < M, ∀ q < M, ∀ r < M, ∀ s < M, f p q r s+f r s p q ≤ g p q r s+g r s p q) → S2 M (fun p q => S2 M (f p q)) ≤ S2 M fun p q => S2 M (g p q) := fun f g h => by
    --> f g : R4;  h : ∀ p < M, ∀ q < M, ∀ r < M, ∀ s < M, f p q r s + f r s p q ≤ g p q r s + g r s p q
    --> ⊢ (S2 M fun p q => S2 M (f p q)) ≤ S2 M fun p q => S2 M (g p q)
    have := S2_le fun p a q b => S2_le (h p a q b)
    --> this : (S2 M fun p q => S2 M fun a b => f p q a b + f a b p q) ≤ S2 M fun p q => S2 M fun a b => g p q a b + g a b p q
    simp only [S2_add] at this; /-> this : ((S2 M fun a b => S2 M (f a b)) + S2 M fun a b => S2 M fun a_1 b_1 => f a_1 b_1 a b) ≤ (S2 M fun a b => S2 M (g a b)) + S2 M fun a b => S2 M fun a_1 b_1 => g a_1 b_1 a b -/ linarith [S2_comm M M f,S2_comm M M g]
  have a : pa2 t (fun p q => pa2 t (Γ p q)) ≤ S2 M fun p q => S2 M fun r s => I p q*((I r s+2*T r s)*Γ p q r s)+(if p < 4 then 0 else Γ p q p q)*T r s^2 := by
    simp only [pa2,← S2_mul]; refine sy _ _ fun p a q b r c s d => ?_
    --> p : ℕ;  a : p < M;  q : ℕ;  b : q < M;  r : ℕ;  c : r < M;  s : ℕ;  d : s < M
    --> ⊢ t p q * (t r s * Γ p q r s) + t r s * (t p q * Γ r s p q) ≤ … + (I r s * ((I p q + 2 * T p q) * Γ r s p q) + (if r < 4 then 0 else Γ r s r s) * T p q ^ 2)
    have := R.D 2 (fun i => if i=0 then (⟨p,a⟩,⟨q,b⟩) else (⟨r,c⟩,⟨s,d⟩)) fun i => if i=0 then T r s else -T p q
    --> this : 0 ≤ ∑ i ∈ range 2, ∑ j ∈ range 2, ((if i = 0 then T r s else -T p q) * if j = 0 then T r s else -T p q) * (fun x y => Γ ↑x.1 ↑x.2 ↑y.1 ↑y.2) (if i = 0 then (⟨p, a⟩, ⟨q, b⟩) else (⟨r, c⟩, ⟨s, d⟩)) (if j = 0 then (⟨p, a⟩, ⟨q, b⟩) else (⟨r, c⟩, ⟨s, d⟩))
    simp [sum_range_succ,R.s2 r s p q] at this
    --> this : 0 ≤ T r s * T r s * Γ p q p q + -(T r s * T p q * Γ p q r s) + (-(T p q * T r s * Γ p q r s) + T p q * T p q * Γ r s r s)
    rw [tI p q,tI r s,R.s2 r s p q]; simp only [T] at this ⊢; /-> this : 0 ≤ ((if r < 4 then 0 else tq m r s) * if r < 4 then 0 else tq m r s) * Γ p q p q + -(((if r < 4 then 0 else tq m r s) * if p < 4 then 0 else tq m p q) * Γ p q r s) + (-(((if p < 4 then 0 else tq m p q) * if r < 4 then 0 else tq m r s) * Γ p q r s) + ((if p < 4 then 0 else tq m p q) * if p < 4 then 0 else tq m p q) * Γ r s r s)  ⊢ (long) -/ split_ifs at this ⊢ <;> linarith
  have a1 : S2 M (fun p q => S2 M fun r s => I p q*((I r s+2*T r s)*Γ p q r s)) = S2 M fun b c => S2 4 fun i k => t i k*(if b < 4 then 1 else 2)*t b c*Γ i k b c := by
    rw [S2_comm]; refine S2_cg fun b _ c _ => ?_
    --> b : ℕ;  x✝¹ : b < M;  c : ℕ;  x✝ : c < M
    --> ⊢ (S2 M fun i j => I i j * ((I b c + 2 * T b c) * Γ i j b c)) = …
    rw [← S2_lt M4]; refine S2_cg fun i _ k _ => ?_
    --> i : ℕ;  x✝¹ : i < M;  k : ℕ;  x✝ : k < M
    --> ⊢ I i k * ((I b c + 2 * T b c) * Γ i k b c) = if i < 4 then if k < 4 then … else 0 else 0
    rw [tI b c]; simp only [I,T]; /-> ⊢ (if i < 4 then if k < 4 then t i k else 0 else 0) * (((if b < 4 then if c < 4 then t b c else 0 else 0) + 2 * if b < 4 then 0 else tq m b c) * Γ i k b c) = if i < 4 then if k < 4 then (t i k * if b < 4 then 1 else 2) * ((if b < 4 then if c < 4 then t b c else 0 else 0) + if b < 4 then 0 else tq m b c) * Γ i k b c else 0 else 0 -/ split_ifs <;> ring
  have a2 : S2 M (fun p q => S2 M fun r s => (if p < 4 then 0 else Γ p q p q)*T r s^2) ≤ S2 M fun b c => de b c*((if b < 4 then 0 else 4*tn m)*γ b c) := by
    simp only [S2_mul,← tT,S2_d]; refine sum_le_sum fun p h => ?_
    --> p : ℕ;  h : p ∈ range M
    --> ⊢ ∑ q ∈ range M, (fun p q => (if p < 4 then 0 else Γ p q p q) * tn m) p q ≤ (if p < 4 then 0 else 4 * tn m) * γ p p
    have := R.Z 1 (fun _ => ⟨p,mem_range.1 h⟩) 1
    --> this : 0 ≤ ∑ i ∈ range 1, ∑ j ∈ range 1, 1 i * 1 j * (fun x y => kZ M γ Γ ↑x ↑y) ⟨p, ⋯⟩ ⟨p, ⋯⟩
    have n : 0 ≤ tn m := by rw [tT,S2]; /-> ⊢ 0 ≤ ∑ p ∈ range M, ∑ q ∈ range M, T p q ^ 2 -/ positivity
    simp [kZ] at this; rw [← sum_mul]; split_ifs; simp; /-> this : ∑ x ∈ range M, Γ p x p x ≤ 4 * γ p p;  h✝ : ¬p < 4  ⊢ (∑ x ∈ range M, Γ p x p x) * tn m ≤ 4 * tn m * γ p p -/ nlinarith
  have b : pa2 t (fun p q => pa2 t (kQ ν γ Γ p q)) = pa2 t (fun p q => pa2 t (Γ p q))+S2 M (fun b c => 2*t b c^2*ν)+(-1)*S2 M (fun p q => t p q*∑ c ∈ range M, t p c*γ q c)+(-1)*S2 M (fun p q => t q p*∑ c ∈ range M, t q c*γ p c) := by
    simp only [pa2.eq_1 t fun p q => pa2 _ _,← S2_mul,← S2_add]; refine S2_cg fun p a q b => ?_
    --> p : ℕ;  a : p < M;  q : ℕ;  b : q < M
    --> ⊢ t p q * pa2 t (kQ ν γ Γ p q) = t p q * pa2 t (Γ p q) + 2 * t p q ^ 2 * ν + -1 * (t p q * ∑ c ∈ range M, t p c * γ q c) + -1 * (t q p * ∑ c ∈ range M, t q c * γ p c)
    simp [pa2,S2,kQ,δ,mul_add,mul_sub,sub_mul,sum_add_distrib,a,b,mul_left_comm _ (2:ℝ),← mul_sum]; simp only [ts]; ring
  have c : S2 M (fun p q => t p q*∑ c ∈ range M, t p c*γ q c) = S2 M fun b c => (∑ p ∈ range M, t p b*t p c)*γ b c := by
    simp only [sum_mul,← S2_sum]; /-> ⊢ (S2 M fun p q => t p q * ∑ c ∈ range M, t p c * γ q c) = ∑ i ∈ range M, S2 M fun a b => t i a * t i b * γ a b -/ simp only [S2,mul_sum,mul_assoc]
  have g := gram4 R.Q t
  --> g : 0 ≤ pa2 t fun p q => pa2 t (kQ ν γ Γ p q)
  rw [b,S2_sw M fun p q => t q p*_,c] at g
  --> g : 0 ≤ (((pa2 t fun p q => pa2 t (Γ p q)) + S2 M fun b c => 2 * t b c ^ 2 * ν) + -1 * S2 M fun b c => (∑ p ∈ range M, t p b * t p c) * γ b c) + -1 * S2 M fun b c => (∑ p ∈ range M, t p b * t p c) * γ b c
  simp only [S2_add,a1] at a
  --> a : (pa2 t fun p q => pa2 t (Γ p q)) ≤ (S2 M fun b c => S2 4 fun i k => (t i k * if b < 4 then 1 else 2) * t b c * Γ i k b c) + S2 M fun a b => S2 M fun a_1 b_1 => (if a < 4 then 0 else Γ a b a b) * T a_1 b_1 ^ 2
  simp only [sub_mul,sub_eq_add_neg,add_mul,S2_add,mul_assoc (de _ _),← neg_mul,mul_assoc (-2:ℝ),S2_mul]; /-> ⊢ 0 ≤ (S2 M fun a b => 2 * t a b ^ 2 * ν) + ((S2 M fun a b => de a b * ((if a < 4 then 0 else 4 * tn m) * γ a b)) + -2 * S2 M fun a b => (∑ p ∈ range M, t p a * t p b) * γ a b) + S2 M fun a b => S2 4 fun i k => (t i k * if a < 4 then 1 else 2) * t a b * Γ i k a b -/ linarith
set_option maxHeartbeats 20000000 in
lemma sos (H : Facts) : 0 ≤ S2 M c0*ν+S2 M (fun p q => K3 p q*γ p q)+Wf M K0 K1 K2 Γ := by
  obtain ⟨-,-,-,-,-,-,-,p0,p1,p2,p3,p4,p5,-⟩ := H
  --> p0 : psd (17 * M) fun x y => X 0 x y;  p1 : psd (9 * M) fun x y => X 1 x y
  --> p2 : psd (8 * M) fun x y => X 2 x y;  p3 : psd (1 * M) fun x y => X 3 x y
  --> p4 : psd 4 fun x y => X 4 x y;  p5 : psd 4 fun x y => X 5 x y
  have m4 := M4
  --> m4 : 4 ≤ M
  have f4 : ∀ v, (fm (v%4)).1 = v%4 := fun v => fm_ (by omega)
  have b0 := block R.T2 p0 (fun v b => (if v=0 then 1 else 0,fm b,fm ((v-1)/4%4),fm ((v-1)%4)))
    (fun v b w c => k2 γ Γ (if v=0 then 1 else 0) b ((v-1)/4%4) ((v-1)%4) (if w=0 then 1 else 0) c ((w-1)/4%4) ((w-1)%4)) fun v w b p c q => by simp only [f4,fm_ p,fm_ q]
  --> b0 : 0 ≤ S2 M fun b c => S2 17 fun v w => xs 0 v b w c * k2 γ Γ (if v = 0 then 1 else 0) b ((v - 1) / 4 % 4) ((v - 1) % 4) (if w = 0 then 1 else 0) c ((w - 1) / 4 % 4) ((w - 1) % 4)
  let P (v b : ℕ) := if v < 4 then v%4 else b
  let Q (v b : ℕ) := if v < 4 then b else v%4
  have fP : ∀ v, ∀ b < M, (fm (P v b)).1 = P v b ∧ (fm (Q v b)).1 = Q v b := fun v b h => by simp only [P,Q]; /-> v b : ℕ;  h : b < M  ⊢ (↑(fm (if v < 4 then v % 4 else b)) = if v < 4 then v % 4 else b) ∧ ↑(fm (if v < 4 then b else v % 4)) = if v < 4 then b else v % 4 -/ split_ifs <;> simp only [f4,fm_ h,and_self]
  have b1 := block R.S p1 (fun v b => (if v=8 then 1 else 0,fm (P v b),fm (Q v b))) (fun v b w c => kS ν γ Γ (if v=8 then 1 else 0) (P v b) (Q v b) (if w=8 then 1 else 0) (P w c) (Q w c)) fun v w b p c q => by simp only [fP _ b p,fP _ c q]
  --> b1 : 0 ≤ S2 M fun b c => S2 9 fun v w => xs 1 v b w c * kS ν γ Γ (if v = 8 then 1 else 0) (P v b) (Q v b) (if w = 8 then 1 else 0) (P w c) (Q w c)
  have b2 := block R.T p2 (fun v b => (fm (P v b),fm (Q v b))) (fun v b w c => kT γ Γ (P v b) (Q v b) (P w c) (Q w c)) fun v w b p c q => by simp only [fP _ b p,fP _ c q]
  --> b2 : 0 ≤ S2 M fun b c => S2 8 fun v w => xs 2 v b w c * kT γ Γ (P v b) (Q v b) (P w c) (Q w c)
  have b3 := block R.H p3 (fun _ b => fm b) (fun _ b _ c => 2*δ b c*ν-γ b c) fun v w b p c q => by simp only [fm_ p,fm_ q]
  --> b3 : 0 ≤ S2 M fun b c => S2 1 fun v w => xs 3 v b w c * (2 * δ b c * ν - γ b c)
  have b4 : 0 ≤ S2 M fun b c => de b 0*de c 0*(S2 4 fun i k => 4*(X 4 i k-X 5 i k)*γ i k+10*δ i k*X 5 i k*ν)+de b c*S2 4 fun i k => (X 5 i k-X 4 i k)*Γ i b k c-2*δ i k*X 5 i k*γ b c := by
    refine (add_nonneg (gram_psd R.Z p4 fm) (gram_psd R.Y p5 fm)).trans_eq ?_
    --> ⊢ ((S2 4 fun x y => X 4 x y * kZ M γ Γ ↑(fm x) ↑(fm y)) + S2 4 fun x y => X 5 x y * kY M ν γ Γ ↑(fm x) ↑(fm y)) = …
    rw [S2_add M,S2_d,← pa2.eq_1 (fun b c => de b 0*de c 0),pa2_de (by omega) (by omega),S2_sum,← S2_add,← S2_add]
    --> ⊢ (S2 4 fun a b => X 4 a b * kZ M γ Γ ↑(fm a) ↑(fm b) + X 5 a b * kY M ν γ Γ ↑(fm a) ↑(fm b)) = S2 4 fun a b => 4 * (X 4 a b - X 5 a b) * γ a b + 10 * δ a b * X 5 a b * ν + ∑ i ∈ range M, ((X 5 a b - X 4 a b) * Γ a i b i - 2 * δ a b * X 5 a b * γ i i)
    refine S2_cg fun i a k b => ?_
    --> i : ℕ;  a : i < 4;  k : ℕ;  b : k < 4
    --> ⊢ X 4 i k * kZ M γ Γ ↑(fm i) ↑(fm k) + X 5 i k * kY M ν γ Γ ↑(fm i) ↑(fm k) = 4 * (X 4 i k - X 5 i k) * γ i k + 10 * δ i k * X 5 i k * ν + ∑ i_1 ∈ range M, ((X 5 i k - X 4 i k) * Γ i i_1 k i_1 - 2 * δ i k * X 5 i k * γ i_1 i_1)
    simp only [fm_ (a.trans_le m4),fm_ (b.trans_le m4),kY,kZ,sum_sub_distrib,← mul_sum]; /-> ⊢ X 4 i k * (4 * γ i k - ∑ x ∈ range M, Γ i x k x) + X 5 i k * (2 * δ i k * (5 * ν - ∑ p ∈ range M, γ p p) - (4 * γ i k - ∑ x ∈ range M, Γ i x k x)) = … + ((X 5 i k - X 4 i k) * ∑ x ∈ range M, Γ i x k x - 2 * δ i k * X 5 i k * ∑ p ∈ range M, γ p p) -/ ring
  have b5 : 0 ≤ S2 M fun b c => Q0 b c*ν+Q1 b c*γ b c+S2 4 fun i k => Q2 i k b c*Γ i k b c := by
    have := sum_nonneg (s := range nq) fun m _ => qcond R m
    --> this : 0 ≤ ∑ i ∈ range nq, S2 M fun b c => 2 * tq i b c ^ 2 * ν + ((de b c * if b < 4 then 0 else 4 * tn i) - 2 * ∑ p ∈ range M, tq i p b * tq i p c) * γ b c + S2 4 fun i_1 k => (tq i i_1 k * if b < 4 then 1 else 2) * tq i b c * Γ i_1 k b c
    simpa only [S2_sum,sum_add_distrib,Q0,Q1,Q2,sum_mul] using this
  have e3 : S2 M (fun p q => K3 p q*γ p q) = S2 M (fun b c => c3 b c*γ b c)+(S2 M (fun b c => ∑ i ∈ range 4, c1 i b c*γ i c)+S2 M fun b c => S2 4 fun i k => c2 i k b c*γ i k) := by
    rw [← S2_comm,← S2_sum]
    --> ⊢ (S2 M fun p q => K3 p q * γ p q) = (S2 M fun b c => c3 b c * γ b c) + ((∑ i ∈ range 4, S2 M fun b c => c1 i b c * γ i c) + S2 4 fun i j => S2 M fun b c => c2 i j b c * γ i j)
    simp only [K3,S2,add_mul,ite_mul,zero_mul,sum_add_distrib,sum_ite_irrel,sum_const_zero,sum_lt m4,sum_mul]
    congr 2; /-> ⊢ ∑ x ∈ range 4, ∑ x_1 ∈ range M, ∑ i ∈ range M, c1 x i x_1 * γ x x_1 = ∑ i ∈ range 4, ∑ x ∈ range M, ∑ x_1 ∈ range M, c1 i x x_1 * γ i x_1 -/ exact sum_congr rfl fun _ _ => sum_comm
  have e0 : ∀ i k, S2 M (fun b c => K0 i k b c*Γ i b k c) = S2 M (fun b c => c5 i k b c*Γ i b k c)+S2 M fun b c => S2 4 fun j l => de b c*tt i j b k l c*Γ i j k l := fun i k => by
    --> i k : ℕ
    --> ⊢ (S2 M fun b c => K0 i k b c * Γ i b k c) = (S2 M fun b c => c5 i k b c * Γ i b k c) + S2 M fun b c => S2 4 fun j l => de b c * tt i j b k l c * Γ i j k l
    rw [← S2_comm]; simp only [K0,add_mul,ite_mul,zero_mul,S2_add,S2_lt m4,sum_mul]; /-> ⊢ ((S2 M fun a b => c5 i k a b * Γ i a k b) + S2 4 fun a b => ∑ x ∈ range M, ∑ i_1 ∈ range M, de x i_1 * tt i a x k b i_1 * Γ i a k b) = (S2 M fun a b => c5 i k a b * Γ i a k b) + S2 4 fun i_1 j => S2 M fun b c => de b c * tt i i_1 b k j c * Γ i i_1 k j -/ rfl
  refine (add_nonneg (add_nonneg (add_nonneg (add_nonneg (add_nonneg b0 b1) b2) b3) b4) b5).trans_eq ?_
  rw [e3,mul_comm _ ν,← S2_mul]; simp only [Wf,S2_add M,e0]; simp only [← S2_add M,S2_comm M 4]
  have sy : ∀ f g : R2, (∀ b c, f b c+f c b = g b c+g c b) → S2 M f = S2 M g := fun f g e => by
    --> f g : R2;  e : ∀ (b c : ℕ), f b c + f c b = g b c + g c b  ⊢ S2 M f = S2 M g
    have := congrArg (S2 M) (funext₂ e); rw [S2_add,S2_add,← S2_sw M f,← S2_sw M g] at this; linarith
  clear b0 b1 b2 b3 b4 b5 e3 e0
  refine sy _ _ fun b c => ?_
  --> b c : ℕ  ⊢ (long)
  have x1 : ∀ z v w, xs z v c w b = xs z w b v c := fun _ _ _ => Xs _ _ _
  have s4 : ∀ p q r s, Γ p q r s = Γ s r q p := fun _ _ _ _ => by rw [R.s2,R.s3]
  simp only [c0,c1,c2,c3,c5,K1,K2,ga,gb,gc,tt,S2,sum_range_succ,sum_range_zero,P,Q,Nat.reduceAdd,Nat.reduceMul,Nat.reduceSub,Nat.reduceDiv,Nat.reduceMod,Nat.reduceLT,Nat.reduceEqDiff,if_true,if_false,de_,x1]
  simp only [k2,kS,kT,sub_self,sub_zero,mul_zero,zero_mul,one_mul,mul_one,add_zero,zero_add,show δ (0:ℕ) 0 = 1 from rfl,show δ (0:ℕ) 1 = 0 from rfl,show δ (0:ℕ) 2 = 0 from rfl,show δ (0:ℕ) 3 = 0 from rfl,show δ (1:ℕ) 0 = 0 from rfl,show δ (1:ℕ) 1 = 1 from rfl,show δ (1:ℕ) 2 = 0 from rfl,show δ (1:ℕ) 3 = 0 from rfl,show δ (2:ℕ) 0 = 0 from rfl,show δ (2:ℕ) 1 = 0 from rfl,show δ (2:ℕ) 2 = 1 from rfl,show δ (2:ℕ) 3 = 0 from rfl,show δ (3:ℕ) 0 = 0 from rfl,show δ (3:ℕ) 1 = 0 from rfl,show δ (3:ℕ) 2 = 0 from rfl,show δ (3:ℕ) 3 = 1 from rfl]
  simp only [δs c b,R.s1 c b,fun i k => R.s2 k c i b,fun i k => R.s3 b i c k,fun i k => s4 c k b i,fun i k => R.s2 c k i b,fun i k => R.s3 b i k c,fun i k => s4 k c b i,fun i k => R.s2 b c i k,fun i k => R.s3 k i c b,fun i k => s4 c b k i,δs 0 b,δs 0 c,δs 1 b,δs 1 c,δs 2 b,δs 2 c,δs 3 b,δs 3 c,R.s1 0 b,R.s1 0 c,R.s1 1 b,R.s1 1 c,R.s1 2 b,R.s1 2 c,R.s1 3 b,R.s1 3 c]
  ring
end Numerics
end
end

section
open Numerics in
lemma both (H : Facts) : LOWER ≤ quantity ∧ quantity ≤ UPPER := by
  have m : (4.8:ℝ) ∈ Set.Icc 2.8 4.8 := by norm_num
  have u : UPPER ∈ upperBounds (curve '' Set.Icc 2.8 4.8) := by rintro _ ⟨t,h,rfl⟩; /-> t : ℝ;  h : t ∈ Set.Icc 2.8 4.8  ⊢ curve t ≤ UPPER -/ exact (upper H h).2
  refine ⟨le_csSup_of_le ⟨_,u⟩ ⟨_,m,rfl⟩ ?_,csSup_le ⟨_,_,m,rfl⟩ u⟩
  --> ⊢ LOWER ≤ curve 4.8
  obtain ⟨g,hg⟩ := (upper H m).1
  --> g : (Fin 5 → Space) → ℝ;  hg : (molecule 5 3 (LL 4.8)).IsState g
  refine le_csInf ⟨_,g,hg,rfl⟩ ?_
  --> ⊢ ∀ b ∈ (molecule 5 3 (still ++ shifted 4.8 moving)).energy '' {ψ | (molecule 5 3 (still ++ shifted 4.8 moving)).IsState ψ}, LOWER ≤ b
  rintro _ ⟨f,h,rfl⟩
  --> f : (Fin 5 → Space) → ℝ;  h : f ∈ {ψ | (molecule 5 3 (still ++ shifted 4.8 moving)).IsState ψ}
  --> ⊢ LOWER ≤ (molecule 5 3 (still ++ shifted 4.8 moving)).energy f
  obtain ⟨-,hp,-,-,-,-,-,-,-,-,-,-,-,l,-,g,-⟩ := id H
  --> hg : (molecule 5 3 (LL 4.8)).IsState g✝
  --> hp : ∀ a < NP, ∀ b < NP, pa (tri a b) = max a b ∧ pb (tri a b) = min a b
  --> l : LOWER ≤ 5 * eps - ∑ b ∈ Finset.range M, ∑ c ∈ Finset.range M, c0 b c + rep 4.8
  --> g : psd M fun p q => de p q - ∑ a ∈ Finset.range NP, C p a * SC q a
  rw [← rep_ (by norm_num)] at l
  --> l : LOWER ≤ 5 * eps - ∑ b ∈ Finset.range M, ∑ c ∈ Finset.range M, c0 b c + nuclearRepulsion (LL 4.8)
  exact l.trans (lower_abs (L := LL 4.8) eps (S2 M c0) M M4 PO K3 K0 K1 K2 RM (by simp only [PO,cmb_b,ggS]; exact g) (onebody H)
    (fun p q r s => CH_hi hp 1 le_rfl C p r q s) (twobody H) (fun _ _ _ r => sos r H) h)
end

theorem main : Facts → Claim (-17.184908) ∧ ¬Claim (-17.12935099) := by
  intro H
  --> H : Facts
  obtain ⟨a,b⟩ := both H
  --> a : Numerics.LOWER ≤ quantity;  b : quantity ≤ Numerics.UPPER
  unfold Numerics.LOWER at a; unfold Numerics.UPPER at b; unfold Claim
  --> a : -17.184908 ≤ quantity;  b : quantity ≤ -17.129351
  --> ⊢ -17.184908 ≤ quantity ∧ ¬-17.12935099 ≤ quantity
  exact ⟨by linarith,by intro h; /-> h : -17.12935099 ≤ quantity  ⊢ False -/ linarith⟩
```
